# Energy of the cluster Li₃H₃ in a distorted geometry: bounds proved in Lean

## Problem

I want rigorous lower and upper bounds on the ground-state energy of the cluster Li₃H₃ in a distorted geometry, in hartree. It has 12 electrons, whose total spin is free. The Hamiltonian is the nonrelativistic Coulomb one, with fixed point nuclei, and the energy includes their repulsion. The Lean file below gives their positions in bohr.

## Result

The exact value is between -38.0515 and -24.027058. The bounds differ by 37% of the size of the lower one.

## The claim in Lean 4

```lean
import Mathlib

open MeasureTheory

abbrev Space := EuclideanSpace ℝ (Fin 3)

/-- `N` quantum particles: their masses, their potential energy, and a condition on their wave function. -/
structure Particles (N : ℕ) where
  mass : Fin N → ℝ
  potential : (Fin N → Space) → ℝ
  Allowed : ((Fin N → Space) → ℝ) → Prop

def Particles.IsState {N : ℕ} (S : Particles N) (ψ : (Fin N → Space) → ℝ) : Prop :=
  ContDiff ℝ (⊤ : ℕ∞) ψ ∧ HasCompactSupport ψ ∧ S.Allowed ψ ∧ ∫ x, ψ x ^ 2 = 1

noncomputable def kinetic {N : ℕ} (mass : Fin N → ℝ) (ψ : (Fin N → Space) → ℝ)
    (x : Fin N → Space) : ℝ :=
  ∑ i, ∑ k, fderiv ℝ ψ x (Pi.single i (EuclideanSpace.single k 1)) ^ 2 / (2 * mass i)

noncomputable def Particles.energy {N : ℕ} (S : Particles N) (ψ : (Fin N → Space) → ℝ) : ℝ :=
  ∫ x, (kinetic S.mass ψ x + S.potential x * ψ x ^ 2)

noncomputable def Particles.groundEnergy {N : ℕ} (S : Particles N) : ℝ :=
  sInf (S.energy '' {ψ | S.IsState ψ})

/-- The Pauli principle for electrons, of which the first `up` have spin up and the rest spin down. -/
def Pauli {N : ℕ} (up : ℕ) (ψ : (Fin N → Space) → ℝ) : Prop :=
  ∀ i j : Fin N, i ≠ j → (i.val < up ↔ j.val < up) → ∀ x, ψ (x ∘ Equiv.swap i j) = -ψ x

/-- The Coulomb energy of electrons at `x`, among nuclei given as (charge, position). -/
noncomputable def coulomb {N : ℕ} (nuclei : List (ℝ × Space)) (x : Fin N → Space) : ℝ :=
  ∑ i, ((∑ j ∈ Finset.Iio i, 1 / ‖x i - x j‖) - (nuclei.map fun n => n.1 / ‖x i - n.2‖).sum)

/-- The Coulomb repulsion of the nuclei, with each pair counted once. -/
noncomputable def nuclearRepulsion : List (ℝ × Space) → ℝ
  | [] => 0
  | n :: rest => (rest.map fun m => n.1 * m.1 / ‖n.2 - m.2‖).sum + nuclearRepulsion rest

/-- `N` electrons, `up` of them with spin up, among fixed nuclei. -/
noncomputable def molecule (N up : ℕ) (nuclei : List (ℝ × Space)) : Particles N where
  mass _ := 1
  potential x := coulomb nuclei x + nuclearRepulsion nuclei
  Allowed := Pauli up

/-- The same particles, with a further condition on their wave function. -/
def Particles.restrict {N : ℕ} (S : Particles N) (P : ((Fin N → Space) → ℝ) → Prop) : Particles N :=
  { S with Allowed := fun ψ => S.Allowed ψ ∧ P ψ }

/-- The same particles, with `V` added to their potential energy. -/
def Particles.perturb {N : ℕ} (S : Particles N) (V : (Fin N → Space) → ℝ) : Particles N :=
  { S with potential := fun x => S.potential x + V x }

/-- The energy levels, by the min-max principle. They are counted from 0, with multiplicity. -/
noncomputable def Particles.level {N : ℕ} (S : Particles N) (k : ℕ) : ℝ :=
  sInf {E | ∃ ψ : Fin (k + 1) → (Fin N → Space) → ℝ, ∀ c : Fin (k + 1) → ℝ, ∑ a, c a ^ 2 = 1 →
    S.IsState (∑ a, c a • ψ a) ∧ S.energy (∑ a, c a • ψ a) ≤ E}

noncomputable def mean {N : ℕ} (f ψ : (Fin N → Space) → ℝ) : ℝ :=
  ∫ x, f x * ψ x ^ 2

/-- The value of `A` in the ground state, or its least value if there are several: the lower limit of
`A ψ` as the energy of `ψ` tends to the lowest. -/
noncomputable def Particles.groundValue {N : ℕ} (S : Particles N) (A : ((Fin N → Space) → ℝ) → ℝ) : ℝ :=
  sSup {a | ∃ ε > 0, ∀ ψ, S.IsState ψ → S.energy ψ ≤ S.groundEnergy + ε → a ≤ A ψ}

noncomputable def nuclei : List (ℝ × Space) :=
  [(3, !₂[2.209, -1.043, -0.266]), (3, !₂[-0.002, 2.922, 3.861]), (3, !₂[-1.925, -2.156, 1.34]),
   (1, !₂[-1.284, 1.74, -6.76]), (1, !₂[-0.255, 2.804, -6.77]), (1, !₂[0.692, -3.714, -1.273])]

noncomputable def quantity : ℝ :=
  (molecule 12 6 nuclei).groundEnergy

def Claim (bound : ℝ) : Prop :=
  bound ≤ quantity
```

## Numerical facts

These assertions were checked in ball arithmetic. The proof assumes them, as the proposition `Facts` about exact real numbers, with their definitions in the namespace `Numerics`. A body of `...` stands for an array in the certificate.

```python
def R(i: Nat) -> Real: ...
def ka(i: Nat) -> Real: ...
def kb(i: Nat, j: Nat) -> Real: ...
def kc(i: Nat) -> Real: ...
def kq(i: Nat, j: Nat, k: Nat) -> Real: ...
def kt(i: Nat, j: Nat) -> Real: ...
def ke(i: Nat, j: Nat) -> Real: ...
def al(i: Nat, j: Nat) -> Real: ...
def be(i: Nat, j: Nat) -> Real: ...
def oo(i: Nat) -> Real: ...
def mu() -> Real: ...
def ex(i: Nat) -> Real: ...
def ce(i: Nat, j: Nat) -> Real: ...
def D(i: Nat, j: Nat) -> Real: ...
def X(A: Nat, k: Nat) -> Real:
    return ((2.209 if k==0 else -1.043 if k==1 else -0.266) if A==0 else (-0.002 if k==0 else 2.922 if k==1 else 3.861) if A==1 else (-1.925 if k==0 else -2.156 if k==1 else 1.34) if A==2 else (-1.284 if k==0 else 1.74 if k==1 else -6.76) if A==3 else (-0.255 if k==0 else 2.804 if k==1 else -6.77) if A==4 else (0.692 if k==0 else -3.714 if k==1 else -1.273))
def Z(A: Nat) -> Real:
    return 3 if A<3 else 1
def th(A: Nat) -> Real:
    return 2 if A==3 or A==4 else 1
@table(6,6)
def dd(A: Nat, B: Nat) -> Real:
    return sqrt(sum((X(A,k)-X(B,k))**2 for k in range(3))) if A!=B else 0
def nr() -> Real:
    return sum(Z(A)*Z(B)/dd(A,B) if A<B else 0 for A in range(6) for B in range(6))
def ov(a: Real, b: Real, s: Real) -> Real:
    return sqrt(pi/(a+b))**3*exp(-(a*b/(a+b))*s)
def ww(r: Real) -> Real:
    return sum(kc(k)*ov(ka(k),ka(k),r**2) for k in range(16))
def U(B: Nat, r: Real) -> Real:
    return sum(kc(k)*sum(kq(B,k,m)*ov(ka(k),kb(k,m),r**2) for m in range(3)) for k in range(16))
def qq(k: Nat) -> Real:
    return sum(kq(A,k,m)*kq(B,k,n)*ov(kb(k,m),kb(k,n),dd(A,B)**2) for A in range(6) for m in range(3) for B in range(6) for n in range(3))
def tm(B: Nat, j: Nat, n: Nat, r: Real) -> Real:
    return ke(B,j)*max(kt(B,j)-r,0)**n
def pl(B: Nat, n: Nat, l: Real, h: Real) -> Real:
    return sum(min(tm(B,j,n,l),tm(B,j,n,h)) for j in range(24))
def ph(B: Nat, n: Nat, l: Real, h: Real) -> Real:
    return sum(max(tm(B,j,n,l),tm(B,j,n,h)) for j in range(24))
@table(100001)
def gr(n: Nat) -> Real:
    return 8*(n/100000)**2+9992*(n/100000)**24
@table(6,100000)
def yy(B: Nat, n: Nat) -> Real:
    return U(B,gr(n+1))-ph(B,1,gr(n),gr(n+1))-th(B)/2*max(pl(B,2,gr(n),gr(n+1))**2,ph(B,2,gr(n),gr(n+1))**2)
@table(6,100000)
def nn(B: Nat, n: Nat) -> Real:
    return pl(B,2,gr(n),gr(n+1))-Z(B)
def ck(B: Nat, n: Nat, t: Real) -> Real:
    return nn(B,n)+min(gr(n)*(yy(B,n)-t),gr(n+1)*(yy(B,n)-t))
assert all(0<ka(k) and 0<=kc(k) and all(0<kb(k,m) and all(0<=kq(B,k,m) for B in range(6)) for m in range(3)) for k in range(16))
assert all(kt(B,j)<=R(B) for B in range(6) for j in range(24))
assert all(A==B or (0<=be(A,B) and (A==3 and B==4 or A==4 and B==3 or R(A)+R(B)<=dd(A,B))) for A in range(6) for B in range(6))
assert all(all(R(A)+dd(A,B)<=10000 for B in range(6)) and oo(A)<=-0.0003 and mu()<=sum(al(A,B) for B in range(6)) and sum(be(A,B) for B in range(6))<=0 for A in range(6))
assert mu()<=sum(oo(B) for B in range(6))
assert all(gr(n+1)*ww(gr(n))<=1 for n in range(100000))
assert sum(kc(k)*sqrt(pi/(ka(k)+ka(k)))**3/(ka(k)*ka(k)/(ka(k)+ka(k))) for k in range(16))<=10000
assert all(gr(n+1)<R(B) or 0<=ck(B,n,oo(B)) for n in range(100000) for B in range(6))
assert all(gr(n+1)<dd(A,B)-R(A) or dd(A,B)+R(A)<gr(n) or 0<=ck(B,n,al(A,B)-be(A,B)*abs(gr(n)-dd(A,B))+abs(be(A,B))*(gr(n+1)-gr(n))) for n in range(100000) for A in range(6) for B in range(6))
assert -38.0515<=show(12*mu()-6*ww(0)-sum(kc(k)*qq(k) for k in range(16))/2+nr())
def ds(a: Nat, b: Nat) -> Real:
    return sum((ce(a,k)-ce(b,k))**2 for k in range(3))
@table(48,48)
def S(a: Nat, b: Nat) -> Real:
    return ov(ex(a),ex(b),ds(a,b))
@table(48,48,3)
def pc(a: Nat, b: Nat, k: Nat) -> Real:
    return (ex(a)*ce(a,k)+ex(b)*ce(b,k))/(ex(a)+ex(b))
def bo(a: Real, s: Real) -> Real:
    return 2/sqrt(pi)*(boys(0,s/a)/sqrt(a))
@table(6,48)
def C0(i: Nat, a: Nat) -> Real:
    return D(i,a)-sum(sum(D(i,b)*C0(j,c)*S(b,c) for b in range(48) for c in range(48))/sum(C0(j,b)*C0(j,c)*S(b,c) for b in range(48) for c in range(48))*C0(j,a) if j<i else 0 for j in range(6))
def no(i: Nat) -> Real:
    return sum(C0(i,a)*C0(i,b)*S(a,b) for a in range(48) for b in range(48))
@table(6,48)
def C1(i: Nat, a: Nat) -> Real:
    return C0(i,a)/sqrt(no(i))
def kin(i: Nat, j: Nat, k: Nat) -> Real:
    return sum(C1(i,a)*C1(j,b)*(4*ex(a)*ex(b)*S(a,b)*(1/(2*(ex(a)+ex(b)))+(pc(a,b,k)-ce(a,k))*(pc(a,b,k)-ce(b,k)))) for a in range(48) for b in range(48))
def att(i: Nat, j: Nat, A: Nat) -> Real:
    return sum(C1(i,a)*C1(j,b)*(S(a,b)*bo(1/(ex(a)+ex(b)),sum((pc(a,b,k)-X(A,k))**2 for k in range(3)))) for a in range(48) for b in range(48))
@table(48,48,48,48)
def er(a: Nat, b: Nat, c: Nat, d: Nat) -> Real:
    return S(a,b)*S(c,d)*bo(1/(ex(c)+ex(d))+1/(ex(a)+ex(b)),sum((pc(a,b,k)-pc(c,d,k))**2 for k in range(3)))
def J(i: Nat, j: Nat, k: Nat, l: Nat) -> Real:
    return sum(C1(i,a)*C1(j,b)*sum(C1(k,c)*C1(l,d)*er(a,b,c,d) for c in range(48) for d in range(48)) for a in range(48) for b in range(48))
assert all(0<ex(a) for a in range(48))
assert all(0<no(i) for i in range(6))
assert show(sum(kin(i%6,i%6,k) for k in range(3) for i in range(12))/2+sum(0 if i==j else J(i%6,i%6,j%6,j%6)-(J(i%6,j%6,j%6,i%6) if i//6==j//6 else 0) for i in range(12) for j in range(12))/2-sum(Z(A)*sum(att(i%6,i%6,A) for i in range(12)) for A in range(6))+nr())<-24.027058
```

The certificate's arrays, by value or by size: R = [2.05, 3.0, 2.522422389228948, 3.8, 3.8, 1.1824808574573973]; ka: 16; kb: 16 × 3; kc: 16; kq: 6 × 16 × 3; kt: 6 × 24; ke: 6 × 24; al: 6 × 6; be: 6 × 6; oo: 6; mu = -0.7677384933251028; ex: 48; ce: 48 × 3; D: 6 × 48.

The calls to `show` printed:

```text
[-38.05144785799622657582240 +/- 1.44e-24]
[-24.02705812367252134680121 +/- 3.54e-24]
```

## Proof

Comments that start with `-->` or `/->` are Lean's own output: what is new in the first goal and its hypotheses before the next tactic, apart from very long entries. In them, … is a subterm that hasn't changed since that goal or hypothesis was last shown.

```lean
open Real Finset Numerics Filter Topology
noncomputable section
section
variable {α : Type} [MeasureSpace α] {f g : α → ℝ} {a b : ℝ}
def H (f : α → ℝ) (a : ℝ) := Integrable f ∧ ∫ x, f x = a
lemma H.of (h : ∫ x, f x = a) (n : a ≠ 0) : H f a := ⟨.of_integral_ne_zero (h ▸ n),h⟩
lemma H.c (h : H f a) (e : ∀ x, g x = f x) (v : b=a) : H g b := by rwa [funext e,v]
lemma H.add (h : H f a) (k : H g b) : H (fun x => f x+g x) (a+b) := ⟨h.1.add k.1,by rw [integral_add h.1 k.1,h.2,k.2]⟩
lemma H.sub (h : H f a) (k : H g b) : H (fun x => f x-g x) (a-b) := ⟨h.1.sub k.1,by rw [integral_sub h.1 k.1,h.2,k.2]⟩
lemma H.m (h : H f a) (c : ℝ) : H (fun x => c*f x) (c*a) := ⟨h.1.const_mul c,by rw [integral_const_mul,h.2]⟩
lemma H.s {ι : Type} (s : Finset ι) {f : ι → α → ℝ} {a : ι → ℝ} (h : ∀ i∈s,H (f i) (a i)) : H (fun x => ∑ i∈s,f i x) (∑ i∈s,a i) := …  -- left out, as it's much like another proof
lemma H.bi {ι : Type} (s : Finset ι) (c d : ι → ℝ) {f g : ι → α → ℝ} {w : α → ℝ} {a : ι → ι → ℝ} (h : ∀ i∈s,∀ j∈s,H (fun x => f i x*g j x*w x) (a i j)) : H (fun x => (∑ i∈s,c i*f i x)*(∑ i∈s,d i*g i x)*w x) (∑ i∈s,∑ j∈s,c i*d j*a i j) :=
 (H.s s fun i m => H.s s fun j n => (h i m j n).m (c i*d j)).c (fun x => by
  --> ⊢ ((∑ i ∈ s, c i * f i x) * ∑ i ∈ s, d i * g i x) * w x = ∑ i ∈ s, ∑ i_1 ∈ s, c i * d i_1 * (f i x * g i_1 x * w x)
  rw [sum_mul_sum];simp only [sum_mul];congr! 2;ring) rfl
lemma H.pi [SigmaFinite (volume : Measure α)] {n} {f : Fin n → α → ℝ} {a : Fin n → ℝ} (h : ∀ i,H (f i) (a i)) : H (fun x : Fin n → α => ∏ i,f i (x i)) (∏ i,a i) := …  -- left out, as it's much like another proof
lemma H.e {β : Type} [MeasureSpace β] (h : H f a) (e : β ≃ᵐ α) (m : MeasurePreserving e) : H (fun x => f (e x)) a :=
 ⟨m.integrable_comp_of_integrable h.1,(m.integral_comp' f).trans h.2⟩
end
lemma ns (x : Space) : ‖x‖^2=∑ k,x k^2 := by simp [EuclideanSpace.norm_sq_eq]
def G (a : ℝ) (P x : Space) := exp (-a*‖x-P‖^2)
lemma H.sp {f : Fin 3 → ℝ → ℝ} {a : Fin 3 → ℝ} (h : ∀ i,H (f i) (a i)) (P : Space) : H (fun x : Space => ∏ i,f i (x i-P i)) (∏ i,a i) :=
 (H.pi (f:=fun i x => f i (x-P i)) fun i => ⟨(h i).1.comp_sub_right _,(integral_sub_right_eq_self _ _).trans (h i).2⟩).e (MeasurableEquiv.toLp 2 _).symm (PiLp.volume_preserving_ofLp _)
lemma g0 {a : ℝ} (h : 0<a) : H (fun x : ℝ => exp (-a*x^2)) √(π/a) := ⟨integrable_exp_neg_mul_sq h,integral_gaussian a⟩
lemma g2 {a : ℝ} (h : 0<a) (u v : ℝ) : H (fun x : ℝ => exp (-a*x^2)*((x+u)*(x+v))) (√(π/a)*(1/(2*a)+u*v)) := by
 have i1 := integrable_mul_exp_neg_mul_sq h
 --> i1 : Integrable (fun x => x * rexp (-a * x ^ 2)) volume
 have i2 := integrable_rpow_mul_exp_neg_mul_sq h (s:=2) (by norm_num)
 --> i2 : Integrable (fun x => x ^ 2 * rexp (-a * x ^ 2)) volume
 simp only [rpow_two] at i2
 have i := ((g0 h).1.sub (i2.const_mul (2*a))).sub (i1.const_mul (2*a*(u+v)))
 --> i : Integrable (((fun x => rexp (-a * x ^ 2)) - fun x => 2 * a * (x ^ 2 * rexp (-a * x ^ 2))) - fun x => 2 * a * (u + v) * (x * rexp (-a * x ^ 2))) volume
 have z : H _ 0 := ⟨i,integral_eq_zero_of_hasDerivAt_of_integrable (fun x => by
  --> x : ℝ
  --> ⊢ HasDerivAt ((fun x => x * rexp (-a * x ^ 2)) + fun x => (u + v) * rexp (-a * x ^ 2)) ((((fun x => rexp (-a * x ^ 2)) - fun x => 2 * a * (x ^ 2 * rexp (-a * x ^ 2))) - fun x => 2 * a * (u + v) * (x * rexp (-a * x ^ 2))) x) x
  have e := ((hasDerivAt_pow 2 x).const_mul (-a)).exp
  --> e : HasDerivAt (fun x => rexp (-a * x ^ 2)) (rexp (-a * x ^ 2) * (-a * (↑2 * x ^ (2 - 1)))) x
  exact (((hasDerivAt_id' x).mul e).add (e.const_mul (u+v))).congr_deriv (by simp;ring)) i (i1.add ((g0 h).1.const_mul (u+v)))⟩
 --> z : H (((fun x => rexp (-a * x ^ 2)) - fun x => 2 * a * (x ^ 2 * rexp (-a * x ^ 2))) - fun x => 2 * a * (u + v) * (x * rexp (-a * x ^ 2))) 0
 exact (((g0 h).m (1/(2*a)+u*v)).sub (z.m (1/(2*a)))).c (fun x => by simp only [Pi.sub_apply];field_simp;ring) (by ring)
lemma G0 {a} (h : 0<a) (P) : H (G a P) (√(π/a)^3) :=
 (H.sp (fun _ => g0 h) P).c (fun x => by simp only [G,ns,mul_sum,exp_sum];rfl) (by simp)
lemma G2 {a} (h : 0<a) (P : Space) (k) (u v : ℝ) : H (fun x => G a P x*((x k-u)*(x k-v))) (√(π/a)^3*(1/(2*a)+(P k-u)*(P k-v))) := by
 have t (i : Fin 3) : H (fun x : ℝ => exp (-a*x^2)*(if i=k then (x+(P k-u))*(x+(P k-v)) else 1)) (√(π/a)*(if i=k then 1/(2*a)+(P k-u)*(P k-v) else 1)) := by
  split_ifs
  --> h✝ : i = k
  --> ⊢ H (fun x => rexp (-a * x ^ 2) * ((x + (P.ofLp k - u)) * (x + (P.ofLp k - v)))) (√(π / a) * (1 / (2 * a) + (P.ofLp k - u) * (P.ofLp k - v)))
  exacts [g2 h _ _,by simpa using g0 h]
 refine (H.sp t P).c (fun x => ?_) ?_ <;> rw [prod_mul_distrib]
 --> x : Space
 --> ⊢ … = (∏ x_1, rexp (-a * (x.ofLp x_1 - P.ofLp x_1) ^ 2)) * ∏ x_1, if x_1 = k then (x.ofLp x_1 - P.ofLp x_1 + (P.ofLp k - u)) * (x.ofLp x_1 - P.ofLp x_1 + (P.ofLp k - v)) else 1
 · simp only [G,ns,mul_sum,exp_sum];/-> ⊢ (∏ x_1, rexp (-a * (x - P).ofLp x_1 ^ 2)) * ((x.ofLp k - u) * (x.ofLp k - v)) = … -/ simp
 --> ⊢ √(π / a) ^ 3 * … = (∏ x, √(π / a)) * ∏ x, if x = k then 1 / (2 * a) + (P.ofLp k - u) * (P.ofLp k - v) else 1
 · simp
def mid (a b : ℝ) (P Q : Space) := (a+b)⁻¹ • (a•P+b•Q)
lemma GG {a b} (h : 0<a+b) (P Q x) : G a P x*G b Q x=exp (-(a*b/(a+b))*‖P-Q‖^2)*G (a+b) (mid a b P Q) x := by
 simp only [G,←exp_add,ns];congr 1;simp [mid,Fin.sum_univ_three];field_simp;ring
lemma Gov {a b} (h : 0<a+b) (P Q) : H (fun x => G a P x*G b Q x) (ov a b (‖P-Q‖^2)) :=
 ((G0 h _).m _).c (GG h P Q) (mul_comm _ _)
def L (a s t : ℝ) := (√(1+a*t^2))⁻¹^3*exp (-(t^2/(1+a*t^2))*s)
lemma bp (s) : 0<boys 0 s := intervalIntegral.intervalIntegral_pos_of_pos (Continuous.intervalIntegrable (by fun_prop) _ _) (fun x => by simp [exp_pos]) one_pos
lemma Li {a} (h : 0<a) (s) : ∫ t in Set.Ioi 0,L a s t=boys 0 (s/a)/√a := by
 let F := fun u : ℝ => ∫ t in (0:ℝ)..u,exp (-(s/a)*t^2)
 have d (u) : HasDerivAt F (exp (-(s/a)*u^2)) u := (Continuous.integral_hasStrictDerivAt (f:=fun t => exp (-(s/a)*t^2)) (by fun_prop) 0 u).hasDerivAt
 have l : Tendsto (fun t : ℝ => √a*t/√(1+a*t^2)) atTop (𝓝 1) := by
  have := ((tendsto_atTop_add_const_left _ 1 ((tendsto_pow_atTop two_ne_zero).const_mul_atTop h)).inv_tendsto_atTop.const_sub 1).sqrt
  --> this : Tendsto (fun x => √(1 - (fun x => 1 + a * x ^ 2)⁻¹ x)) atTop (𝓝 √(1 - 0))
  rw [sub_zero,sqrt_one] at this
  --> this : Tendsto (fun x => √(1 - (fun x => 1 + a * x ^ 2)⁻¹ x)) atTop (𝓝 1)
  apply this.congr'
  --> ⊢ (fun x => √(1 - (fun x => 1 + a * x ^ 2)⁻¹ x)) =ᶠ[atTop] fun t => √a * t / √(1 + a * t ^ 2)
  filter_upwards [eventually_gt_atTop 0] with t ht
  --> t : ℝ;  ht : 0 < t  ⊢ √(1 - (fun x => 1 + a * x ^ 2)⁻¹ t) = √a * t / √(1 + a * t ^ 2)
  have : 1-(1+a*t^2)⁻¹=a*t^2/(1+a*t^2) := by field_simp;/-> ⊢ 1 + a * t ^ 2 - 1 = a * t ^ 2 -/ ring
  simp only [Pi.inv_apply]
  --> ⊢ √(1 - (1 + a * t ^ 2)⁻¹) = √a * t / √(1 + a * t ^ 2)
  rw [this,sqrt_div (by positivity),sqrt_mul h.le,sqrt_sq ht.le]
 rw [integral_Ioi_of_hasDerivAt_of_nonneg' (g':=L a s) (fun t _ => ?_) (fun t _ => by unfold L;positivity) (((d 1).continuousAt.tendsto.comp l).div_const √a)]
 --> ⊢ F 1 / √a - (F ∘ fun t => √a * t / √(1 + a * t ^ 2)) 0 / √a = boys 0 (s / a) / √a
 · simp [F,boys]
 --> t : ℝ;  x✝ : t ∈ Set.Ici 0
 --> ⊢ HasDerivAt (fun a_1 => (F ∘ fun t => √a * t / √(1 + a * t ^ 2)) a_1 / √a) (L a s t) t
 have p : 0<1+a*t^2 := by positivity
 have q := sq_sqrt p.le
 --> q : √(1 + a * t ^ 2) ^ 2 = 1 + a * t ^ 2
 refine (((d _).comp t (((hasDerivAt_id' t).const_mul √a).fun_div ((((hasDerivAt_pow 2 t).const_mul a).const_add 1).sqrt p.ne') (by positivity))).div_const √a).congr_deriv ?_
 --> ⊢ rexp (-(s / a) * (√a * t / √(1 + a * t ^ 2)) ^ 2) * ((√a * 1 * √(1 + a * t ^ 2) - √a * t * (a * (↑2 * t ^ (2 - 1)) / (2 * √(1 + a * t ^ 2)))) / √(1 + a * t ^ 2) ^ 2) / √a = L a s t
 have e : -(s/a)*(√a*t/√(1+a*t^2))^2= -(t^2/(1+a*t^2))*s := by rw [div_pow,mul_pow,q,sq_sqrt h.le];/-> ⊢ -(s / a) * (a * t ^ 2 / (1 + a * t ^ 2)) = -(t ^ 2 / (1 + a * t ^ 2)) * s -/ field_simp
 rw [e,L];have := sqrt_pos.2 p
 --> this : 0 < √(1 + a * t ^ 2)
 --> ⊢ rexp (-(t ^ 2 / (1 + a * t ^ 2)) * s) * … / √a = (√(1 + a * t ^ 2))⁻¹ ^ 3 * rexp (-(t ^ 2 / (1 + a * t ^ 2)) * s)
 generalize √(1+a*t^2)=w at *
 --> w : ℝ;  q : w ^ 2 = 1 + a * t ^ 2;  e : -(s / a) * (√a * t / w) ^ 2 = -(t ^ 2 / (1 + a * t ^ 2)) * s
 --> this : 0 < w
 --> ⊢ … * ((√a * 1 * w - √a * t * (a * (↑2 * t ^ (2 - 1)) / (2 * w))) / w ^ 2) / √a = w⁻¹ ^ 3 * …
 norm_num;field_simp;/-> ⊢ w ^ 2 - t ^ 2 * a = 1 -/ linarith
lemma conv {a p} (h : 0 ≤ a) (hp : 0<p) (P Q : Space) : H (fun x => G p P x*(2/√π*∫ t in Set.Ioi 0,L a (‖x-Q‖^2) t)) (√(π/p)^3*bo (a+1/p) (‖P-Q‖^2)) := by
 have k (t) : H (fun x => G p P x*L a (‖x-Q‖^2) t) (√(π/p)^3*L (a+1/p) (‖P-Q‖^2) t) := by
  refine ((Gov (a:=p) (b:=t^2/(1+a*t^2)) (by positivity) P Q).m ((√(1+a*t^2))⁻¹^3)).c (fun x => by unfold L G;ring) ?_
  --> ⊢ √(π / p) ^ 3 * L (a + 1 / p) (‖P - Q‖ ^ 2) t = (√(1 + a * t ^ 2))⁻¹ ^ 3 * ov p (t ^ 2 / (1 + a * t ^ 2)) (‖P - Q‖ ^ 2)
  simp only [L,ov,←mul_assoc,←mul_pow];congr 2
  --> ⊢ √(π / p) * (√(1 + (a + 1 / p) * t ^ 2))⁻¹ = (√(1 + a * t ^ 2))⁻¹ * √(π / (p + t ^ 2 / (1 + a * t ^ 2)))
  · rw [←sqrt_inv,←sqrt_inv,←sqrt_mul (by positivity),←sqrt_mul (by positivity)];congr 1;field_simp;/-> ⊢ p * (1 + a * t ^ 2) + t ^ 2 = p + (p * a + 1) * t ^ 2 -/ ring
  --> ⊢ -(t ^ 2 / (1 + (a + 1 / p) * t ^ 2)) * ‖P - Q‖ ^ 2 = -(p * (t ^ 2 / (1 + a * t ^ 2)) / (p + t ^ 2 / (1 + a * t ^ 2))) * ‖P - Q‖ ^ 2
  · congr 2;field_simp;/-> ⊢ t ^ 2 * (p * (1 + t ^ 2 * a) + t ^ 2) = t ^ 2 * (p + t ^ 2 * (a * p + 1)) -/ ring
 have v : ∫ t in Set.Ioi 0,∫ x,G p P x*L a (‖x-Q‖^2) t=√(π/p)^3*(boys 0 (‖P-Q‖^2/(a+1/p))/√(a+1/p)) := by
  simp only [(k _).2];/-> ⊢ ∫ (t : ℝ) in Set.Ioi 0, √(π / p) ^ 3 * L (a + 1 / p) (‖P - Q‖ ^ 2) t = … -/ rw [integral_const_mul,Li (by positivity)]
 have := bp (‖P-Q‖^2/(a+1/p))
 --> this : 0 < boys 0 (‖P - Q‖ ^ 2 / (a + 1 / p))
 have i := Integrable.of_integral_ne_zero (v.trans_ne (by positivity))
 --> i : Integrable (fun a_1 => ∫ (x : Space), G p P x * L a (‖x - Q‖ ^ 2) a_1) (volume.restrict (Set.Ioi 0))
 rw [integral_integral_swap] at v
 --> v : ∫ (y : Space), ∫ (x : ℝ) in Set.Ioi 0, G p P y * L a (‖y - Q‖ ^ 2) x = …
 · exact ((H.of v (by positivity)).m (2/√π)).c (fun x => by rw [integral_const_mul];ring) (by unfold bo;/-> ⊢ √(π / p) ^ 3 * (2 / √π * (boys 0 (‖P - Q‖ ^ 2 / (a + 1 / p)) / √(a + 1 / p))) = 2 / √π * (√(π / p) ^ 3 * (boys 0 (‖P - Q‖ ^ 2 / (a + 1 / p)) / √(a + 1 / p))) -/ ring)
 --> ⊢ Integrable (Function.uncurry fun t x => G p P x * L a (‖x - Q‖ ^ 2) t) ((volume.restrict (Set.Ioi 0)).prod volume)
 refine (integrable_prod_iff (Measurable.aestronglyMeasurable (by unfold G L Function.uncurry;fun_prop))).2 ⟨.of_forall fun t => (k t).1,i.congr (.of_forall fun t => integral_congr_ae (.of_forall fun x => (norm_of_nonneg ?_).symm))⟩
 --> t : ℝ;  x : Space  ⊢ 0 ≤ (fun x => G p P x * L a (‖x - Q‖ ^ 2) t) x
 simp only [G,L];/-> ⊢ 0 ≤ rexp (-p * ‖x - P‖ ^ 2) * ((√(1 + a * t ^ 2))⁻¹ ^ 3 * rexp (-(t ^ 2 / (1 + a * t ^ 2)) * ‖x - Q‖ ^ 2)) -/ positivity
lemma Gc {p} (h : 0<p) (P Q : Space) : H (fun x => G p P x*(1/‖x-Q‖)) (√(π/p)^3*bo (1/p) (‖P-Q‖^2)) := by
 refine (conv le_rfl h P Q).c (fun x => ?_) (by simp)
 --> x : Space
 --> ⊢ G p P x * (1 / ‖x - Q‖) = G p P x * (2 / √π * ∫ (t : ℝ) in Set.Ioi 0, L 0 (‖x - Q‖ ^ 2) t)
 have this (s t) : L 0 s t=exp (-s*t^2) := by simp [L,mul_comm]
 simp only [this];rw [integral_gaussian_Ioi,sqrt_div pi_pos.le,sqrt_sq (norm_nonneg _)];/-> ⊢ G p P x * (1 / ‖x - Q‖) = G p P x * (2 / √π * (√π / ‖x - Q‖ / 2)) -/ field_simp
lemma GGc {a b} (h : 0<a+b) (P Q W : Space) : H (fun x => G a P x*G b Q x*(1/‖x-W‖)) (ov a b (‖P-Q‖^2)*bo (1/(a+b)) (‖mid a b P Q-W‖^2)) :=
 ((Gc h (mid a b P Q) W).m (exp (-(a*b/(a+b))*‖P-Q‖^2))).c (fun x => by rw [GG h];ring) (by unfold ov;/-> ⊢ √(π / (a + b)) ^ 3 * rexp (-(a * b / (a + b)) * ‖P - Q‖ ^ 2) * bo (1 / (a + b)) (‖mid a b P Q - W‖ ^ 2) = rexp (-(a * b / (a + b)) * ‖P - Q‖ ^ 2) * (√(π / (a + b)) ^ 3 * bo (1 / (a + b)) (‖mid a b P Q - W‖ ^ 2)) -/ ring)
lemma eri {a b c d} (h : 0<a+b) (k : 0<c+d) (P Q V W : Space) : H (fun z : Space×Space => G c V z.2*G d W z.2*(G a P z.1*G b Q z.1*(1/‖z.1-z.2‖))) (ov a b (‖P-Q‖^2)*ov c d (‖V-W‖^2)*bo (1/(c+d)+1/(a+b)) (‖mid a b P Q-mid c d V W‖^2)) := by
 set f := fun z : Space×Space => G c V z.2*G d W z.2*(G a P z.1*G b Q z.1*(1/‖z.1-z.2‖))
 --> ⊢ H f (ov a b (‖P - Q‖ ^ 2) * ov c d (‖V - W‖ ^ 2) * bo (1 / (c + d) + 1 / (a + b)) (‖mid a b P Q - mid c d V W‖ ^ 2))
 have u (x) := ((GGc k V W x).m (G a P x*G b Q x)).c (g:=fun y => f (x,y)) (fun y => by simp only [f,norm_sub_rev x];ring) rfl
 --> u : ∀ (x : Space), H (fun y => f (x, y)) (G a P x * G b Q x * (ov c d (‖V - W‖ ^ 2) * bo (1 / (c + d)) (‖mid c d V W - x‖ ^ 2)))
 have p := one_div_pos.2 k
 --> p : 0 < 1 / (c + d)
 have v := ((conv p.le h (mid a b P Q) (mid c d V W)).m (exp (-(a*b/(a+b))*‖P-Q‖^2)*ov c d (‖V-W‖^2))).c (g:=fun x => ∫ y,f (x,y)) (fun x => by rw [(u x).2,Li p,GG h,bo,norm_sub_rev x];ring) rfl
 --> v : H (fun x => ∫ (y : Space), f (x, y)) (rexp (-(a * b / (a + b)) * ‖P - Q‖ ^ 2) * ov c d (‖V - W‖ ^ 2) * (√(π / (a + b)) ^ 3 * bo (1 / (c + d) + 1 / (a + b)) (‖mid a b P Q - mid c d V W‖ ^ 2)))
 have n (z) : ‖f z‖=f z := norm_of_nonneg (by simp only [f,G];/-> z : Space × Space  ⊢ 0 ≤ rexp (-c * ‖z.2 - V‖ ^ 2) * rexp (-d * ‖z.2 - W‖ ^ 2) * (rexp (-a * ‖z.1 - P‖ ^ 2) * rexp (-b * ‖z.1 - Q‖ ^ 2) * (1 / ‖z.1 - z.2‖)) -/ positivity)
 have i : Integrable f (volume.prod volume) := (integrable_prod_iff (Measurable.aestronglyMeasurable (by unfold f G;fun_prop))).2 ⟨.of_forall fun x => (u x).1,by simpa only [n] using v.1⟩
 exact ⟨i,(integral_prod f i).trans (v.2.trans (by unfold ov;/-> ⊢ rexp (-(a * b / (a + b)) * ‖P - Q‖ ^ 2) * (√(π / (c + d)) ^ 3 * rexp (-(c * d / (c + d)) * ‖V - W‖ ^ 2)) * (√(π / (a + b)) ^ 3 * …) = √(π / (a + b)) ^ 3 * rexp (-(a * b / (a + b)) * ‖P - Q‖ ^ 2) * (√(π / (c + d)) ^ 3 * rexp (-(c * d / (c + d)) * ‖V - W‖ ^ 2)) * bo (1 / (c + d) + 1 / (a + b)) (‖mid a b P Q - mid c d V W‖ ^ 2) -/ ring))⟩
abbrev I := Fin 12
abbrev Y := I → Space
abbrev Pm := Equiv.Perm I
lemma H.cons {n} (i : Fin (n+1)) {f : Space×(Fin n → Space) → ℝ} {a} (h : H f a) : H (fun x : Fin (n+1) → Space => f (x i,fun k => x (i.succAbove k))) a :=
 h.e _ (volume_preserving_piFinSuccAbove (fun _ => Space) i)
lemma H.pr {α β : Type} [MeasureSpace α] [MeasureSpace β] [SigmaFinite (volume:Measure α)] [SigmaFinite (volume:Measure β)] {f : α → ℝ} {g : β → ℝ} {a b} (h : H f a) (k : H g b) : H (fun z : α×β => f z.1*g z.2) (a*b) :=
 ⟨h.1.mul_prod k.1,(integral_prod_mul f g).trans (by rw [h.2,k.2])⟩
lemma one {f : I → Space → ℝ} {a : I → ℝ} (h : ∀ k,H (f k) (a k)) (i : I) {g : Space → ℝ} {b} (u : H g b) : H (fun x : Y => g (x i)*∏ k,f (i.succAbove k) (x (i.succAbove k))) (b*∏ k,a (i.succAbove k)) :=
 (u.pr (H.pi fun k => h (i.succAbove k))).cons i
lemma two {f : I → Space → ℝ} {a : I → ℝ} (h : ∀ k,H (f k) (a k)) (i : I) (j : Fin 11) {b} (u : H (fun z : Space×Space => f i z.1*f (i.succAbove j) z.2*(1/‖z.1-z.2‖)) b) : H (fun x : Y => (∏ k,f k (x k))*(1/‖x i-x (i.succAbove j)‖)) (b*∏ k,a (i.succAbove (j.succAbove k))) := by
 have v := (u.pr (H.pi fun k => h (i.succAbove (j.succAbove k)))).e MeasurableEquiv.prodAssoc.symm (volume_preserving_prodAssoc.symm _)
 --> v : H (fun x => f i (MeasurableEquiv.prodAssoc.symm x).1.1 * f (Fin.succAbove i j) (MeasurableEquiv.prodAssoc.symm x).1.2 * (1 / ‖(MeasurableEquiv.prodAssoc.symm x).1.1 - (MeasurableEquiv.prodAssoc.symm x).1.2‖) * ∏ i_1, f (Fin.succAbove i (j.succAbove i_1)) ((MeasurableEquiv.prodAssoc.symm x).2 i_1)) (b * ∏ i_1, a (Fin.succAbove i (j.succAbove i_1)))
 have w := v.e ((MeasurableEquiv.refl Space).prodCongr (MeasurableEquiv.piFinSuccAbove (fun _ => Space) j)) ((MeasurePreserving.id volume).prod (volume_preserving_piFinSuccAbove (fun _ => Space) j))
 refine (w.cons i).c (fun x => ?_) rfl
 --> x : Fin (11 + 1) → Space  ⊢ (long)
 rw [Fin.prod_univ_succAbove _ i,Fin.prod_univ_succAbove _ j]
 change _=f i (x i)*f (i.succAbove j) (x (i.succAbove j))*(1/‖x i-x (i.succAbove j)‖)*∏ k,f (i.succAbove (j.succAbove k)) (x (i.succAbove (j.succAbove k)))
 --> ⊢ f i (x i) * (f (Fin.succAbove i j) (x (Fin.succAbove i j)) * ∏ i_1, f (Fin.succAbove i (j.succAbove i_1)) (x (Fin.succAbove i (j.succAbove i_1)))) * (1 / ‖x i - x (Fin.succAbove i j)‖) = f i (x i) * f (Fin.succAbove i j) (x (Fin.succAbove i j)) * (1 / ‖x i - x (Fin.succAbove i j)‖) * ∏ k, f (Fin.succAbove i (j.succAbove k)) (x (Fin.succAbove i (j.succAbove k)))
 ring
def ok (s : Pm) := ∀ i,(s i).val/6=i.val/6
open Classical in
def sg (s : Pm) : ℝ := if ok s then ((Equiv.Perm.sign s:ℤ):ℝ) else 0
lemma oks {s} {i j : I} (e : i.val/6=j.val/6) (h : ok s) : ok (s*Equiv.swap i j) := by
 intro k;rw [Equiv.Perm.mul_apply,h];/-> k : I  ⊢ ↑((Equiv.swap i j) k) / 6 = ↑k / 6 -/ grind
lemma sgs (s) {i j : I} (n : i≠j) (e : i.val/6=j.val/6) : sg (s*Equiv.swap i j)= -sg s := by
 have : ok (s*Equiv.swap i j) ↔ ok s := ⟨fun h => by simpa using oks e h,oks e⟩
 by_cases h : ok s <;> simp [sg,this,h,n]
lemma sg2 (s) {i j : I} (n : i≠j) : sg s*sg (s*Equiv.swap i j)=if (s i).val/6=(s j).val/6 then -sg s^2 else 0 := by
 by_cases h : ok s
 --> h : ok s
 · rw [h,h];split_ifs with e
   --> e : ↑i / 6 = ↑j / 6  ⊢ sg s * sg (s * Equiv.swap i j) = -sg s ^ 2
   · rw [sgs s n e];/-> ⊢ sg s * -sg s = -sg s ^ 2 -/ ring
   --> e : ¬↑i / 6 = ↑j / 6  ⊢ sg s * sg (s * Equiv.swap i j) = 0
   have : ¬ok (s*Equiv.swap i j) := fun k => e (by simpa [h i] using k j)
   simp [sg,this]
 --> h : ¬ok s
 simp [sg,h]
lemma p2 (s t : Pm) (i j) (h : ∀ k,k≠i → k≠j → s k=t k) : t=s ∨ t=s*Equiv.swap i j := by
 have u (k) (e : k=i ∨ k=j) : t k=s i ∨ t k=s j := by
  obtain ⟨m,hm⟩ := s.surjective (t k)
  --> m : I;  hm : s m = t k
  have := h m;have := t.injective (a₁:=m) (a₂:=k);/-> this✝ : m ≠ i → m ≠ j → s m = t m;  this : t m = t k → m = k -/ grind
 have a := u i (.inl rfl);have b := u j (.inr rfl);have c := t.injective (a₁:=i) (a₂:=j)
 --> a : t i = s i ∨ t i = s j;  b : t j = s i ∨ t j = s j;  c : t i = t j → i = j
 clear u
 by_cases e : t i=s i
 --> e : t i = s i
 · left;refine Equiv.ext fun k => ?_;have := h k;/-> k : I;  this : k ≠ i → k ≠ j → s k = t k  ⊢ t k = s k -/ grind
 --> e : ¬t i = s i
 · right;refine Equiv.ext fun k => ?_;have := h k;rw [Equiv.Perm.mul_apply];/-> k : I;  this : k ≠ i → k ≠ j → s k = t k  ⊢ t k = s ((Equiv.swap i j) k) -/ grind
@[irreducible] def PP : Finset Pm := univ
lemma mP (s) : s∈PP := by unfold PP;/-> ⊢ s ∈ univ -/ exact mem_univ s
def NN := ∑ s∈PP,sg s^2
lemma Np : 0<NN := sum_pos' (fun _ _ => sq_nonneg _) ⟨1,mP _,by simp [sg,ok]⟩
def sl (f : I → Space → ℝ) (x : Y) := ∑ s∈PP,sg s*∏ k,f (s k) (x k)
lemma slP (f) : Pauli 6 (sl f) := by
 intro i j n e x
 --> i j : Fin 12;  n : i ≠ j;  e : ↑i < 6 ↔ ↑j < 6;  x : Fin 12 → Space
 --> ⊢ sl f (x ∘ ⇑(Equiv.swap i j)) = -sl f x
 unfold sl;rw [←sum_neg_distrib]
 --> ⊢ ∑ s ∈ PP, sg s * ∏ k, f (s k) ((x ∘ ⇑(Equiv.swap i j)) k) = ∑ x_1 ∈ PP, -(sg x_1 * ∏ k, f (x_1 k) (x k))
 refine sum_equiv (Equiv.mulRight (Equiv.swap i j)) (by simp [mP]) fun s _ => ?_
 --> s : Pm;  x✝ : s ∈ PP
 --> ⊢ … = -(sg ((Equiv.mulRight (Equiv.swap i j)) s) * ∏ k, f (((Equiv.mulRight (Equiv.swap i j)) s) k) (x k))
 simp only [Equiv.coe_mulRight]
 --> ⊢ … = -(sg (s * Equiv.swap i j) * ∏ k, f ((s * Equiv.swap i j) k) (x k))
 rw [sgs s n (by omega),←Equiv.prod_comp (Equiv.swap i j)];/-> ⊢ sg s * ∏ i_1, f (s ((Equiv.swap i j) i_1)) ((x ∘ ⇑(Equiv.swap i j)) ((Equiv.swap i j) i_1)) = -(-sg s * …) -/ simp
def s1 (f g : I → Space → ℝ) (i : I) (x : Y) := ∑ s∈PP,sg s*(g (s i) (x i)*∏ k,f (s (i.succAbove k)) (x (i.succAbove k)))
lemma s1e (f i x) : s1 f f i x=sl f x := by simp only [s1,sl,Fin.prod_univ_succAbove _ i]
section
variable {f : I → Space → ℝ} {O : I → I → ℝ} (o : ∀ a b,H (fun x => f a x*f b x) (O a b)) (oe : ∀ a b : I,a.val/6=b.val/6 → O a b=if a=b then 1 else 0)
include oe
lemma od (s t : Pm) (b : ℝ) {n} (e : Fin n → I) : sg s*sg t*(b*∏ k,O (s (e k)) (t (e k)))=sg s*sg t*(b*∏ k,if s (e k)=t (e k) then 1 else 0) := by
 by_cases h : ok s
 swap;/-> h : ¬ok s -/ simp [sg,h]
 --> h : ok s
 by_cases k : ok t
 swap;/-> k : ¬ok t -/ simp [sg,k]
 --> k : ok t
 simp only [fun i => oe _ _ ((h i).trans (k i).symm)]
include o
lemma sl1 {g : I → Space → ℝ} {w : Space → ℝ} {m : I → I → ℝ} (h : ∀ a b,H (fun x => g a x*g b x*w x) (m a b)) : H (fun x => ∑ i,s1 f g i x^2*w (x i)) (NN*∑ a,m a a) := by
 have u (i : I) := H.bi PP sg sg (w:=fun x : Y => w (x i)) fun s _ t _ => (one (fun k => o (s k) (t k)) i (h (s i) (t i))).c (g:=fun x => (g (s i) (x i)*∏ k,f (s (i.succAbove k)) (x (i.succAbove k)))*(g (t i) (x i)*∏ k,f (t (i.succAbove k)) (x (i.succAbove k)))*w (x i)) (fun x => by rw [prod_mul_distrib];ring) rfl
 --> u : ∀ (i : I), H (fun x => ((∑ i_1 ∈ PP, sg i_1 * (g (i_1 i) (x i) * ∏ k, f (i_1 (Fin.succAbove i k)) (x (Fin.succAbove i k)))) * ∑ i_1 ∈ PP, sg i_1 * (g (i_1 i) (x i) * ∏ k, f (i_1 (Fin.succAbove i k)) (x (Fin.succAbove i k)))) * w (x i)) (∑ i_1 ∈ PP, ∑ j ∈ PP, sg i_1 * sg j * (m (i_1 i) (j i) * ∏ k, O (i_1 (Fin.succAbove i k)) (j (Fin.succAbove i k))))
 refine (H.s univ fun i _ => u i).c (fun x => by simp only [s1,sq]) ?_
 --> ⊢ NN * ∑ a, m a a = ∑ i, ∑ i_1 ∈ PP, ∑ j ∈ PP, sg i_1 * sg j * (m (i_1 i) (j i) * ∏ k, O (i_1 (Fin.succAbove i k)) (j (Fin.succAbove i k)))
 rw [sum_comm,NN,sum_mul];refine sum_congr rfl fun s _ => ?_
 --> s : Pm;  x✝ : s ∈ PP
 --> ⊢ sg s ^ 2 * ∑ a, m a a = ∑ x, ∑ j ∈ PP, sg s * sg j * (m (s x) (j x) * ∏ k, O (s (Fin.succAbove x k)) (j (Fin.succAbove x k)))
 rw [←Equiv.sum_comp s,mul_sum];refine sum_congr rfl fun i _ => ?_
 --> i : I;  x✝ : i ∈ univ
 --> ⊢ sg s ^ 2 * m (s i) (s i) = ∑ j ∈ PP, sg s * sg j * (m (s i) (j i) * ∏ k, O (s (Fin.succAbove i k)) (j (Fin.succAbove i k)))
 simp only [od oe]
 --> ⊢ sg s ^ 2 * m (s i) (s i) = ∑ x ∈ PP, sg s * sg x * (m (s i) (x i) * ∏ k, if s (Fin.succAbove i k) = x (Fin.succAbove i k) then 1 else 0)
 rw [sum_eq_single_of_mem s (mP s)]
 --> ⊢ sg s ^ 2 * m (s i) (s i) = sg s * sg s * (m (s i) (s i) * ∏ k, if s (Fin.succAbove i k) = s (Fin.succAbove i k) then 1 else 0)
 · simp [sq]
 --> ⊢ ∀ b ∈ PP, b ≠ s → sg s * sg b * (m (s i) (b i) * ∏ k, if s (Fin.succAbove i k) = b (Fin.succAbove i k) then 1 else 0) = 0
 intro t _ n
 --> t : Pm;  a✝ : t ∈ PP;  n : t ≠ s
 --> ⊢ sg s * sg t * (m (s i) (t i) * ∏ k, if s (Fin.succAbove i k) = t (Fin.succAbove i k) then 1 else 0) = 0
 rw [prod_boole,if_neg];/-> ⊢ sg s * sg t * (m (s i) (t i) * 0) = 0 -/ simp
 --> ⊢ ¬∀ i_1 ∈ univ, s (Fin.succAbove i i_1) = t (Fin.succAbove i i_1)
 intro e
 --> e : ∀ i_1 ∈ univ, s (Fin.succAbove i i_1) = t (Fin.succAbove i i_1)  ⊢ False
 have := p2 s t i i fun k a _ => by obtain ⟨l,rfl⟩ := Fin.exists_succAbove_eq a;/-> l : Fin 11;  a x✝ : Fin.succAbove i l ≠ i  ⊢ s (Fin.succAbove i l) = t (Fin.succAbove i l) -/ exact e l (mem_univ _)
 --> this : t = s ∨ t = s * Equiv.swap i i
 rw [Equiv.swap_self] at this;/-> this : t = s ∨ t = s * Equiv.refl I -/ exact this.elim n n
lemma sl2 {m : I → I → I → I → ℝ} (h : ∀ a b c d,H (fun z : Space×Space => f a z.1*f b z.1*(f c z.2*f d z.2)*(1/‖z.1-z.2‖)) (m a b c d)) : H (fun x => sl f x^2*∑ i,∑ j,1/‖x i-x j‖) (NN*∑ a,∑ b,if a=b then 0 else m a a b b-if a.val/6=b.val/6 then m a b b a else 0) := by
 let M := fun a b : I => if a=b then 0 else m a a b b-if a.val/6=b.val/6 then m a b b a else 0
 have u (i j) : H (fun x => sl f x^2*(1/‖x i-x j‖)) (∑ s∈PP,sg s^2*M (s i) (s j)) := by
  by_cases n : i=j
  --> n : i = j
  · simp [n,M,H]
  --> n : ¬i = j
  obtain ⟨l,rfl⟩ := Fin.exists_succAbove_eq (Ne.symm n)
  --> l : Fin 11;  n : ¬i = Fin.succAbove i l
  --> ⊢ H (fun x => sl f x ^ 2 * (1 / ‖x i - x (Fin.succAbove i l)‖)) (∑ s ∈ PP, sg s ^ 2 * M (s i) (s (Fin.succAbove i l)))
  have v (s t : Pm) := two (fun k => o (s k) (t k)) i l (h _ _ _ _)
  --> v : ∀ (s t : Pm), H (fun x => (∏ k, f (s k) (x k) * f (t k) (x k)) * (1 / ‖x i - x (Fin.succAbove i l)‖)) (m (s i) (t i) (s (Fin.succAbove i l)) (t (Fin.succAbove i l)) * ∏ k, O (s (Fin.succAbove i (l.succAbove k))) (t (Fin.succAbove i (l.succAbove k))))
  simp only [prod_mul_distrib] at v
  --> v : ∀ (s t : Pm), H (fun x => ((∏ x_1, f (s x_1) (x x_1)) * ∏ x_1, f (t x_1) (x x_1)) * (1 / ‖x i - x (Fin.succAbove i l)‖)) …
  refine (H.bi PP sg sg fun s _ t _ => v s t).c (fun x => by rw [sq,sl]) (sum_congr rfl fun s _ => ?_)
  --> s : Pm;  x✝ : s ∈ PP
  --> ⊢ … = ∑ j ∈ PP, sg s * sg j * (m (s i) (j i) (s (Fin.succAbove i l)) (j (Fin.succAbove i l)) * ∏ k, O (s (Fin.succAbove i (l.succAbove k))) (j (Fin.succAbove i (l.succAbove k))))
  simp only [od oe]
  --> ⊢ … = ∑ x ∈ PP, sg s * sg x * (m (s i) (x i) (s (Fin.succAbove i l)) (x (Fin.succAbove i l)) * ∏ k, if s (Fin.succAbove i (l.succAbove k)) = x (Fin.succAbove i (l.succAbove k)) then 1 else 0)
  rw [sum_eq_add_of_mem s (s*Equiv.swap i (i.succAbove l)) (mP _) (mP _) (by simp)]
  · rw [sg2 s n];simp [M,Equiv.swap_apply_def];/-> ⊢ sg s ^ 2 * (m (s i) (s i) (s (Fin.succAbove i l)) (s (Fin.succAbove i l)) - if ↑(s i) / 6 = ↑(s (Fin.succAbove i l)) / 6 then m (s i) (s (Fin.succAbove i l)) (s (Fin.succAbove i l)) (s i) else 0) = sg s * sg s * m (s i) (s i) (s (Fin.succAbove i l)) (s (Fin.succAbove i l)) + if ↑(s i) / 6 = ↑(s (Fin.succAbove i l)) / 6 then -(sg s ^ 2 * m (s i) (s (Fin.succAbove i l)) (s (Fin.succAbove i l)) (s i)) else 0 -/ split_ifs <;> ring
  --> ⊢ ∀ c ∈ PP, c ≠ s ∧ c ≠ s * Equiv.swap i (Fin.succAbove i l) → sg s * sg c * (m (s i) (c i) (s (Fin.succAbove i l)) (c (Fin.succAbove i l)) * ∏ k, if s (Fin.succAbove i (l.succAbove k)) = c (Fin.succAbove i (l.succAbove k)) then 1 else 0) = 0
  intro t _ c
  --> t : Pm;  a✝ : t ∈ PP;  c : t ≠ s ∧ t ≠ s * Equiv.swap i (Fin.succAbove i l)
  --> ⊢ sg s * sg t * (m (s i) (t i) (s (Fin.succAbove i l)) (t (Fin.succAbove i l)) * ∏ k, if s (Fin.succAbove i (l.succAbove k)) = t (Fin.succAbove i (l.succAbove k)) then 1 else 0) = 0
  rw [prod_boole,if_neg];/-> ⊢ sg s * sg t * (m (s i) (t i) (s (Fin.succAbove i l)) (t (Fin.succAbove i l)) * 0) = 0 -/ simp
  --> ⊢ ¬∀ i_1 ∈ univ, s (Fin.succAbove i (l.succAbove i_1)) = t (Fin.succAbove i (l.succAbove i_1))
  intro e
  --> e : ∀ i_1 ∈ univ, s (Fin.succAbove i (l.succAbove i_1)) = t (Fin.succAbove i (l.succAbove i_1))
  --> ⊢ False
  refine (p2 s t _ _ fun k a b => ?_).elim c.1 c.2
  --> k : I;  a : k ≠ i;  b : k ≠ Fin.succAbove i l  ⊢ s k = t k
  obtain ⟨k,rfl⟩ := Fin.exists_succAbove_eq a
  --> k : Fin 11;  a : Fin.succAbove i k ≠ i;  b : Fin.succAbove i k ≠ Fin.succAbove i l
  --> ⊢ s (Fin.succAbove i k) = t (Fin.succAbove i k)
  obtain ⟨k,rfl⟩ := Fin.exists_succAbove_eq (show k≠l by simpa using b)
  --> k : Fin 10;  a : Fin.succAbove i (l.succAbove k) ≠ i
  --> b : Fin.succAbove i (l.succAbove k) ≠ Fin.succAbove i l
  --> ⊢ s (Fin.succAbove i (l.succAbove k)) = t (Fin.succAbove i (l.succAbove k))
  exact e k (mem_univ _)
 refine (H.s univ fun i _ => H.s univ fun j _ => u i j).c (fun x => by simp only [mul_sum]) ?_
 --> ⊢ … = ∑ i, ∑ i_1, ∑ s ∈ PP, sg s ^ 2 * M (s i) (s i_1)
 simp only [sum_comm (t:=PP)]
 --> ⊢ … = ∑ y ∈ PP, ∑ x, ∑ x_1, sg y ^ 2 * M (y x) (y x_1)
 rw [NN,sum_mul];refine sum_congr rfl fun s _ => ?_
 --> s : Pm;  x✝ : s ∈ PP  ⊢ (sg s ^ 2 * …) = ∑ x, ∑ x_1, sg s ^ 2 * M (s x) (s x_1)
 simp only [←mul_sum,Equiv.sum_comp s (M _)]
 --> ⊢ … = sg s ^ 2 * ∑ i, ∑ i_1, M (s i) i_1
 rw [Equiv.sum_comp s fun a => ∑ b,M a b]
end
def vc (f : ℕ → ℝ) : Space := WithLp.toLp 2 fun k => f k
lemma vn (f g) : ‖vc f-vc g‖^2=∑ k∈range 3,(f k-g k)^2 := by rw [ns,sum_range];rfl
def Q (A) := vc (X A)
lemma dde (A B) : dd A B=‖Q A-Q B‖ := by
 rw [dd,←vn];/-> ⊢ (if A ≠ B then √(‖vc (X A) - vc (X B)‖ ^ 2) else 0) = ‖Q A - Q B‖ -/ by_cases h : A=B <;> simp [h,Q]
def V (x : Y) := (∑ i,∑ j,1/‖x i-x j‖)/2-(∑ A∈range 6,Z A*∑ i,1/‖x i-Q A‖)+nr
abbrev Mo := molecule 12 6 nuclei
def ev (i : I) (k : Fin 3) : Y := Pi.single i (EuclideanSpace.single k 1)
def en (f : Y → ℝ) (x) := (∑ i,∑ k,fderiv ℝ f x (ev i k)^2)/2+V x*f x^2
lemma ene (f) : Mo.energy f=∫ x,en f x := by
 have n : nuclei=[(Z 0,Q 0),(Z 1,Q 1),(Z 2,Q 2),(Z 3,Q 3),(Z 4,Q 4),(Z 5,Q 5)] := by
  simp [nuclei,Z,Q,vc,X,funext_iff,Fin.forall_fin_succ]
 have r : nuclearRepulsion nuclei=nr := by
  simp only [nr,sum_range_succ];simp [n,nuclearRepulsion,dde];ring
 have p (x : Y) : Mo.potential x=V x := by
  have e (i j : I) : 1/‖x i-x j‖=(if j∈Iio i then 1/‖x i-x j‖ else 0)+(if i∈Iio j then 1/‖x j-x i‖ else 0) := by
   rcases lt_trichotomy i j with h|h|h
   --> h : i < j
   · simp [h,h.not_gt,norm_sub_rev]
   --> h : i = j
   · simp [h]
   --> h : j < i
   · simp [h,h.not_gt]
  have t := Fintype.sum_congr _ _ fun i => Fintype.sum_congr _ _ (e i)
  --> t : ∑ a, ∑ a_1, 1 / ‖x a - x a_1‖ = ∑ a, ∑ a_1, ((if a_1 ∈ Iio a then 1 / ‖x a - x a_1‖ else 0) + if a ∈ Iio a_1 then 1 / ‖x a_1 - x a‖ else 0)
  simp only [sum_add_distrib] at t
  --> t : ∑ a, ∑ a_1, 1 / ‖x a - x a_1‖ = (∑ x_1, ∑ x_2, if x_2 ∈ Iio x_1 then 1 / ‖x x_1 - x x_2‖ else 0) + ∑ x_1, ∑ x_2, if x_1 ∈ Iio x_2 then 1 / ‖x x_2 - x x_1‖ else 0
  rw [sum_comm (f:=fun i j => if i∈Iio j then 1/‖x j-x i‖ else 0)] at t
  --> t : ∑ a, ∑ a_1, 1 / ‖x a - x a_1‖ = … + ∑ y, ∑ x_1, if x_1 ∈ Iio y then 1 / ‖x y - x x_1‖ else 0
  simp only [sum_ite_mem,univ_inter] at t
  --> t : ∑ a, ∑ a_1, 1 / ‖x a - x a_1‖ = ∑ x_1, ∑ x_2 < x_1, 1 / ‖x x_1 - x x_2‖ + ∑ x_1, ∑ x_2 < x_1, 1 / ‖x x_1 - x x_2‖
  rw [V,t,add_self_div_two];simp only [molecule,r,coulomb,sum_sub_distrib,mul_sum]
  --> ⊢ ∑ x_1, ∑ j < x_1, 1 / ‖x x_1 - x j‖ - ∑ x_1, (List.map (fun n => n.1 / ‖x x_1 - n.2‖) nuclei).sum + nr = ∑ x_1, ∑ x_2 < x_1, 1 / ‖x x_1 - x x_2‖ - ∑ x_1 ∈ range 6, ∑ i, Z x_1 * (1 / ‖x i - Q x_1‖) + nr
  congr 2;rw [sum_comm];refine sum_congr rfl fun i _ => ?_
  --> i : Fin 12;  x✝ : i ∈ univ
  --> ⊢ (List.map (fun n => n.1 / ‖x i - n.2‖) nuclei).sum = ∑ x_1 ∈ range 6, Z x_1 * (1 / ‖x i - Q x_1‖)
  simp [n,sum_range_succ];/-> ⊢ Z 0 / ‖x i - Q 0‖ + (Z 1 / ‖x i - Q 1‖ + (Z 2 / ‖x i - Q 2‖ + (Z 3 / ‖x i - Q 3‖ + (Z 4 / ‖x i - Q 4‖ + Z 5 / ‖x i - Q 5‖)))) = Z 0 * ‖x i - Q 0‖⁻¹ + Z 1 * ‖x i - Q 1‖⁻¹ + Z 2 * ‖x i - Q 2‖⁻¹ + Z 3 * ‖x i - Q 3‖⁻¹ + Z 4 * ‖x i - Q 4‖⁻¹ + Z 5 * ‖x i - Q 5‖⁻¹ -/ ring
 simp only [Particles.energy,p,en,kinetic,sum_div,ev];/-> ⊢ ∫ (x : Fin 12 → Space), ∑ i, ∑ k, (fderiv ℝ f x) (Pi.single i (EuclideanSpace.single k 1)) ^ 2 / (2 * Mo.mass i) + V x * f x ^ 2 = ∫ (x : Y), ∑ x_1, ∑ i, (fderiv ℝ f x) (Pi.single x_1 (EuclideanSpace.single i 1)) ^ 2 / 2 + V x * f x ^ 2 -/ simp [molecule]
lemma dct {F : ℝ → Y → ℝ} {b : Y → ℝ} (m : ∀ t,Measurable (F t)) (i : Integrable b) (h : ∀ᵐ x,ContinuousAt (F · x) 0 ∧ ∀ t∈Set.Icc (0:ℝ) 1,‖F t x‖ ≤ b x) : (∀ t∈Set.Icc (0:ℝ) 1,Integrable (F t)) ∧ Tendsto (fun t => ∫ x,F t x) (𝓝[>] 0) (𝓝 (∫ x,F 0 x)) :=
 ⟨fun t k => i.mono' (m t).aestronglyMeasurable (h.mono fun _ u => u.2 t k),tendsto_integral_filter_of_dominated_convergence b (.of_forall fun t => (m t).aestronglyMeasurable) (mem_of_superset (Icc_mem_nhdsGT one_pos) fun t k => h.mono fun _ u => u.2 t k) i (h.mono fun _ u => u.1.tendsto.mono_left nhdsWithin_le_nhds)⟩
lemma cut {f : Y → ℝ} (c : ContDiff ℝ (⊤:ℕ∞) f) (p : Pauli 6 f) {n k v E} (hn : H (fun x => f x^2) n) (hk : H (fun x => ∑ i,∑ k,fderiv ℝ f x (ev i k)^2) k) (hv : H (fun x => V x*f x^2) v) (n0 : 0<n) (l : (1/2*k+v)/n<E) : ∃ g,Mo.IsState g ∧ Mo.energy g<E := by
 let b : ContDiffBump (0:Space) := ⟨1,2,one_pos,one_lt_two⟩
 obtain ⟨u,uc,us,u0,up⟩ : ∃ u : Y → ℝ,ContDiff ℝ (⊤:ℕ∞) u ∧ HasCompactSupport u ∧ u 0=1 ∧ ∀ (s : Pm) x,u (x∘s)=u x := by
  refine ⟨fun x => ∏ i,b (x i),contDiff_prod fun i _ => b.contDiff.comp (by fun_prop),.intro (isCompact_univ_pi fun _ => b.hasCompactSupport) fun x h => ?_,?_,fun s x => Equiv.prod_comp s fun i => b (x i)⟩
  --> x : Y;  h : x ∉ Set.univ.pi fun x => tsupport ↑b  ⊢ ∏ i, ↑b (x i) = 0
  · contrapose! h;/-> h : ∏ i, ↑b (x i) ≠ 0  ⊢ x ∈ Set.univ.pi fun x => tsupport ↑b -/ exact fun i _ => subset_tsupport _ (prod_ne_zero_iff.1 h i (mem_univ _))
  --> ⊢ (fun x => ∏ i, ↑b (x i)) 0 = 1
  · simp [b.one_of_mem_closedBall (x:=0) (by simp [b])]
 obtain ⟨A,hA⟩ := us.exists_bound_of_continuous uc.continuous
 --> A : ℝ;  hA : ∀ (x : Y), ‖u x‖ ≤ A
 have ud := uc.continuous_fderiv (by simp)
 --> ud : Continuous (fderiv ℝ u)
 have fd := c.continuous_fderiv (by simp)
 --> fd : Continuous (fderiv ℝ f)
 have := c.continuous;have := uc.continuous
 --> this✝ : Continuous f;  this : Continuous u
 choose B hB using fun w => (us.fderiv_apply ℝ w).exists_bound_of_continuous (by fun_prop)
 --> B : Y → ℝ;  hB : ∀ (w x : Y), ‖(fderiv ℝ u x) w‖ ≤ B w
 have q {a b : ℝ} (h : ‖a‖ ≤ b) : a^2 ≤ b^2 := sq_le_sq' (abs_le.1 h).1 (abs_le.1 h).2
 have W (w : Y → ℝ) (m : Measurable w) (i : Integrable w) := dct (F:=fun t x => u (t•x)^2*w x) (by intro t;fun_prop) (i.norm.const_mul (A^2)) (.of_forall fun x => ⟨by fun_prop,fun t _ => by rw [norm_mul,norm_pow];gcongr;/-> w : Y → ℝ;  m : Measurable w;  i : Integrable w volume;  x : Y;  t : ℝ;  x✝ : t ∈ Set.Icc 0 1  ⊢ ‖u (t • x)‖ ≤ A -/ apply hA⟩)
 --> W : ∀ (w : Y → ℝ), Measurable w → Integrable w volume → (∀ t ∈ Set.Icc 0 1, Integrable (fun x => u (t • x) ^ 2 * w x) volume) ∧ Tendsto (fun t => ∫ (x : Y), u (t • x) ^ 2 * w x) (𝓝[>] 0) (𝓝 (∫ (x : Y), u (0 • x) ^ 2 * w x))
 have N := (W _ (by fun_prop) hn.1).2
 --> N : Tendsto (fun t => ∫ (x : Y), u (t • x) ^ 2 * f x ^ 2) (𝓝[>] 0) (𝓝 (∫ (x : Y), u (0 • x) ^ 2 * f x ^ 2))
 obtain ⟨vi,vt⟩ := W _ (by unfold V;fun_prop) hv.1
 --> vi : ∀ t ∈ Set.Icc 0 1, Integrable (fun x => u (t • x) ^ 2 * (V x * f x ^ 2)) volume
 --> vt : Tendsto (fun t => ∫ (x : Y), u (t • x) ^ 2 * (V x * f x ^ 2)) (𝓝[>] 0) (𝓝 (∫ (x : Y), u (0 • x) ^ 2 * (V x * f x ^ 2)))
 obtain ⟨ki,kt⟩ := dct (F:=fun t x => ∑ i,∑ k,(u (t•x)*fderiv ℝ f x (ev i k)+f x*(t*fderiv ℝ u (t•x) (ev i k)))^2) (fun t => Continuous.measurable (by fun_prop)) ((hk.m (2*A^2)).add (hn.m (∑ i,∑ k,2*B (ev i k)^2))).1 (.of_forall fun x => ⟨Continuous.continuousAt (by fun_prop),fun t h => by
  --> x : Y;  t : ℝ;  h : t ∈ Set.Icc 0 1
  --> ⊢ ‖∑ i, ∑ k, (u (t • x) * (fderiv ℝ f x) (ev i k) + f x * (t * (fderiv ℝ u (t • x)) (ev i k))) ^ 2‖ ≤ 2 * A ^ 2 * ∑ i, ∑ k, (fderiv ℝ f x) (ev i k) ^ 2 + (∑ i, ∑ k, 2 * B (ev i k) ^ 2) * f x ^ 2
  rw [norm_of_nonneg (by positivity)];simp only [mul_sum,sum_mul,←sum_add_distrib]
  --> ⊢ … ≤ ∑ x_1, ∑ x_2, (2 * A ^ 2 * (fderiv ℝ f x) (ev x_1 x_2) ^ 2 + 2 * B (ev x_1 x_2) ^ 2 * f x ^ 2)
  refine sum_le_sum fun i _ => sum_le_sum fun k _ => add_sq_le.trans ?_
  --> hk : H (fun x => ∑ i, ∑ k, (fderiv ℝ f x) (ev i k) ^ 2) k✝;  l : (1 / 2 * k✝ + v) / n < E;  i : I
  --> x✝¹ : i ∈ univ;  k : Fin 3;  x✝ : k ∈ univ
  --> ⊢ 2 * ((u (t • x) * (fderiv ℝ f x) (ev i k)) ^ 2 + (f x * (t * (fderiv ℝ u (t • x)) (ev i k))) ^ 2) ≤ 2 * A ^ 2 * (fderiv ℝ f x) (ev i k) ^ 2 + 2 * B (ev i k) ^ 2 * f x ^ 2
  simp only [mul_pow]
  --> ⊢ 2 * (u (t • x) ^ 2 * (fderiv ℝ f x) (ev i k) ^ 2 + f x ^ 2 * (t ^ 2 * (fderiv ℝ u (t • x)) (ev i k) ^ 2)) ≤ …
  grw [q (hA (t•x)),q (hB (ev i k) (t•x)),pow_le_one₀ h.1 h.2];/-> ⊢ 2 * (A ^ 2 * (fderiv ℝ f x) (ev i k) ^ 2 + f x ^ 2 * (1 * B (ev i k) ^ 2)) ≤ … -/ linarith⟩)
 --> ki : ∀ t ∈ Set.Icc 0 1, Integrable (fun x => ∑ i, ∑ k, (u (t • x) * (fderiv ℝ f x) (ev i k) + f x * (t * (fderiv ℝ u (t • x)) (ev i k))) ^ 2) volume
 --> kt : Tendsto (fun t => ∫ (x : Y), ∑ i, ∑ k, (u (t • x) * (fderiv ℝ f x) (ev i k) + f x * (t * (fderiv ℝ u (t • x)) (ev i k))) ^ 2) (𝓝[>] 0) (𝓝 (∫ (x : Y), ∑ i, ∑ k, (u (0 • x) * (fderiv ℝ f x) (ev i k) + f x * (0 * (fderiv ℝ u (0 • x)) (ev i k))) ^ 2))
 simp only [zero_smul,u0,one_pow,one_mul,zero_mul,mul_zero,add_zero,hn.2,hk.2,hv.2] at N vt kt
 --> N : Tendsto (fun t => ∫ (x : Y), u (t • x) ^ 2 * f x ^ 2) (𝓝[>] 0) (𝓝 n)
 --> vt : Tendsto (fun t => ∫ (x : Y), u (t • x) ^ 2 * (V x * f x ^ 2)) (𝓝[>] 0) (𝓝 v)
 --> kt : Tendsto … (𝓝[>] 0) (𝓝 k)
 obtain ⟨t,e,z,h⟩ := (((((kt.const_mul (1/2)).add vt).div N n0.ne').eventually_lt_const l).and ((N.eventually_const_lt n0).and (Ioc_mem_nhdsGT one_pos))).exists
 --> t : ℝ
 --> e : ((fun x => (1 / 2 * ∫ (x_1 : Y), ∑ i, ∑ k, (u (x • x_1) * (fderiv ℝ f x_1) (ev i k) + f x_1 * (x * (fderiv ℝ u (x • x_1)) (ev i k))) ^ 2) + ∫ (x_1 : Y), u (x • x_1) ^ 2 * (V x_1 * f x_1 ^ 2)) / fun t => ∫ (x : Y), u (t • x) ^ 2 * f x ^ 2) t < E
 --> z : 0 < ∫ (x : Y), u (t • x) ^ 2 * f x ^ 2;  h : 0 < t ∧ t ≤ 1
 simp only [Pi.div_apply] at e
 --> e : ((1 / 2 * ∫ (x : Y), ∑ i, ∑ k, (u (t • x) * (fderiv ℝ f x) (ev i k) + f x * (t * (fderiv ℝ u (t • x)) (ev i k))) ^ 2) + ∫ (x : Y), u (t • x) ^ 2 * (V x * f x ^ 2)) / ∫ (x : Y), u (t • x) ^ 2 * f x ^ 2 < E
 obtain ⟨a,ha⟩ : ∃ a : ℝ,a^2=(∫ x,u (t•x)^2*f x^2)⁻¹ := ⟨_,sq_sqrt (inv_pos.2 z).le⟩
 refine ⟨fun x => a*(u (t•x)*f x),⟨by fun_prop,((us.comp_smul h.1.ne').mul_right (f':=f)).mul_left (f:=fun _ => a),fun i j n e x => ?_,?_⟩,?_⟩
 --> hn : H (fun x => f x ^ 2) n✝;  n0 : 0 < n✝;  l : (1 / 2 * k + v) / n✝ < E
 --> N : Tendsto (fun t => ∫ (x : Y), u (t • x) ^ 2 * f x ^ 2) (𝓝[>] 0) (𝓝 n✝);  i j : Fin 12;  n : i ≠ j
 --> e : ↑i < 6 ↔ ↑j < 6;  x : Fin 12 → Space
 --> ⊢ (fun x => a * (u (t • x) * f x)) (x ∘ ⇑(Equiv.swap i j)) = -(fun x => a * (u (t • x) * f x)) x
 · change a*(u ((t•x)∘Equiv.swap i j)*f _)= -(a*_)
   --> ⊢ a * (u ((t • x) ∘ ⇑(Equiv.swap i j)) * f (x ∘ ⇑(Equiv.swap i j))) = -(a * (u (t • x) * f x))
   rw [up,p i j n e];/-> ⊢ a * (u (t • x) * -f x) = -(a * (u (t • x) * f x)) -/ ring
 --> ⊢ ∫ (x : Fin 12 → Space), (fun x => a * (u (t • x) * f x)) x ^ 2 = 1
 · simp only [mul_pow];/-> ⊢ ∫ (x : Fin 12 → Space), a ^ 2 * (u (t • x) ^ 2 * f x ^ 2) = 1 -/ rw [integral_const_mul,ha,inv_mul_cancel₀ z.ne']
 --> ⊢ (Mo.energy fun x => a * (u (t • x) * f x)) < E
 have T := ((H.m ⟨ki t ⟨h.1.le,h.2⟩,rfl⟩ (1/2)).add ⟨vi t ⟨h.1.le,h.2⟩,rfl⟩).m (a^2)
 --> T : H (fun x => a ^ 2 * (1 / 2 * ∑ i, ∑ k, (u (t • x) * (fderiv ℝ f x) (ev i k) + f x * (t * (fderiv ℝ u (t • x)) (ev i k))) ^ 2 + u (t • x) ^ 2 * (V x * f x ^ 2))) (a ^ 2 * ((1 / 2 * ∫ (x : Y), ∑ i, ∑ k, (u (t • x) * (fderiv ℝ f x) (ev i k) + f x * (t * (fderiv ℝ u (t • x)) (ev i k))) ^ 2) + ∫ (x : Y), u (t • x) ^ 2 * (V x * f x ^ 2)))
 rw [ene];refine lt_of_eq_of_lt (T.c (fun x => ?_) (by rw [ha,div_eq_inv_mul])).2 e
 --> x : Y
 --> ⊢ en (fun x => a * (u (t • x) * f x)) x = a ^ 2 * (1 / 2 * ∑ i, ∑ k, (u (t • x) * (fderiv ℝ f x) (ev i k) + f x * (t * (fderiv ℝ u (t • x)) (ev i k))) ^ 2 + u (t • x) ^ 2 * (V x * f x ^ 2))
 have D : HasFDerivAt (fun x => a*(u (t•x)*f x)) _ x := (((uc.differentiable (by simp) _).hasFDerivAt.comp x ((hasFDerivAt_id (𝕜:=ℝ) x).const_smul t)).mul (c.differentiable (by simp) x).hasFDerivAt).const_mul a
 --> D : HasFDerivAt (fun x => a * (u (t • x) * f x)) (a • ((u ∘ (t • id)) x • fderiv ℝ f x + f x • fderiv ℝ u ((t • id) x) ∘SL (t • ContinuousLinearMap.id ℝ Y))) x
 have d (w) : fderiv ℝ (fun x => a*(u (t•x)*f x)) x w=a*(u (t•x)*fderiv ℝ f x w+f x*(t*fderiv ℝ u (t•x) w)) := by rw [D.fderiv];/-> ⊢ (a • ((u ∘ (t • id)) x • fderiv ℝ f x + f x • fderiv ℝ u ((t • id) x) ∘SL (t • ContinuousLinearMap.id ℝ Y))) w = … -/ simp [mul_add]
 simp only [en,d,mul_pow,←mul_sum];/-> ⊢ (a ^ 2 * ∑ i, ∑ i_1, (u (t • x) * (fderiv ℝ f x) (ev i i_1) + f x * (t * (fderiv ℝ u (t • x)) (ev i i_1))) ^ 2) / 2 + V x * (a ^ 2 * (u (t • x) ^ 2 * f x ^ 2)) = … -/ ring
def ga (a) := G (ex a) (vc (ce a))
def orb (c : ℕ → ℝ) (x) := ∑ a∈range 48,c a*ga a x
def dor (k : Fin 3) (c : ℕ → ℝ) (x : Space) := ∑ a∈range 48,c a*(ga a x*(-2*ex a*(x k-ce a k)))
def ip (c d : ℕ → ℝ) := ∑ a∈range 48,∑ b∈range 48,c a*d b*S a b
lemma Se (a b) : S a b=ov (ex a) (ex b) (‖vc (ce a)-vc (ce b)‖^2) := by rw [vn];/-> ⊢ S a b = ov (ex a) (ex b) (∑ k ∈ range 3, (ce a k - ce b k) ^ 2) -/ rfl
lemma me (a b) : mid (ex a) (ex b) (vc (ce a)) (vc (ce b))=vc (pc a b) := by ext k;simp [mid,vc,pc];/-> k : Fin 3  ⊢ (ex a + ex b)⁻¹ * (ex a * ce a ↑k) + (ex a + ex b)⁻¹ * (ex b * ce b ↑k) = (ex a * ce a ↑k + ex b * ce b ↑k) / (ex a + ex b) -/ ring
lemma ips (c d) : ip c d=ip d c := by
 unfold ip;rw [sum_comm];refine sum_congr rfl fun a _ => sum_congr rfl fun b _ => ?_
 --> a : ℕ;  x✝¹ : a ∈ range 48;  b : ℕ;  x✝ : b ∈ range 48  ⊢ c b * d a * S b a = d a * c b * S a b
 rw [Se,Se,norm_sub_rev];unfold ov;/-> ⊢ c b * d a * (√(π / (ex b + ex a)) ^ 3 * rexp (-(ex b * ex a / (ex b + ex a)) * ‖vc (ce a) - vc (ce b)‖ ^ 2)) = d a * c b * (√(π / (ex a + ex b)) ^ 3 * rexp (-(ex a * ex b / (ex a + ex b)) * ‖vc (ce a) - vc (ce b)‖ ^ 2)) -/ ring_nf
lemma gs (i) : i<6 → ∀ j < i,ip (C0 i) (C0 j)=0 ∨ ¬∀ i<6,0<no i := by
 by_cases p : ∀ i<6,0<no i
 swap;/-> p : ¬∀ i < 6, 0 < no i -/ exact fun _ _ _ => .inr p
 --> p : ∀ i < 6, 0 < no i
 simp only [eq_true p,not_true,or_false]
 --> ⊢ i < 6 → ∀ j < i, ip (C0 i) (C0 j) = 0
 induction i using Nat.strong_induction_on with | _ i ih => ?_
 --> ih : ∀ m < i, m < 6 → ∀ j < m, ip (C0 m) (C0 j) = 0
 intro h j l
 --> h : i < 6;  j : ℕ;  l : j < i
 let w := fun k => if k < i then ip (D i) (C0 k)/no k else 0
 have e (a) : C0 i a=D i a-∑ k∈range 6,w k*C0 k a := by rw [C0];/-> ⊢ (D i a - ∑ j ∈ range 6, if j < i then ((∑ b ∈ range 48, ∑ c ∈ range 48, D i b * C0 j c * S b c) / ∑ b ∈ range 48, ∑ c ∈ range 48, C0 j b * C0 j c * S b c) * C0 j a else 0) = D i a - ∑ k ∈ range 6, w k * C0 k a -/ simp only [w,ite_mul,zero_mul,ip,no]
 have : ip (C0 i) (C0 j)=ip (D i) (C0 j)-∑ k∈range 6,w k*ip (C0 k) (C0 j) := by
  simp only [ip,e,sub_mul,sum_sub_distrib,sum_mul,mul_sum,mul_assoc,sum_comm (s:=range 48) (t:=range 6)]
 rw [this,sum_eq_single_of_mem j (mem_range.2 (by omega))]
 --> ⊢ ip (D i) (C0 j) - w j * ip (C0 j) (C0 j) = 0
 · simp only [w,if_pos l];/-> ⊢ ip (D i) (C0 j) - ip (D i) (C0 j) / no j * ip (C0 j) (C0 j) = 0 -/ exact sub_eq_zero.2 (div_mul_cancel₀ _ (p j (by omega)).ne').symm
 --> ⊢ ∀ b ∈ range 6, b ≠ j → w b * ip (C0 b) (C0 j) = 0
 intro k _ n
 --> k : ℕ;  a✝ : k ∈ range 6;  n : k ≠ j  ⊢ w k * ip (C0 k) (C0 j) = 0
 by_cases a : k < i
 --> a : k < i
 · rcases n.lt_or_gt with b|b
   --> b : k < j
   · rw [ips,ih j l (by omega) k b,mul_zero]
   --> b : j < k
   · rw [ih k a (by omega) j b,mul_zero]
 --> a : ¬k < i
 simp [w,a]
@[fun_prop] lemma oc (c) : ContDiff ℝ (⊤:ℕ∞) (orb c) := by unfold orb ga G;simp only [ns];/-> ⊢ ContDiff ℝ ↑⊤ fun x => ∑ x_1 ∈ range 48, c x_1 * rexp (-ex x_1 * ∑ x_2, (x - vc (ce x_1)).ofLp x_2 ^ 2) -/ fun_prop
lemma nd (x P : Space) (k) : HasDerivAt (fun t : ℝ => ‖x+t•EuclideanSpace.single k 1-P‖^2) (2*(x k-P k)) 0 :=
 ((((hasDerivAt_id' (0:ℝ)).smul_const (EuclideanSpace.single k (1:ℝ))).const_add x).sub_const P).norm_sq.congr_deriv (by simp [EuclideanSpace.inner_single_right])
lemma upper (F : Facts) : ∃ g,Mo.IsState g ∧ Mo.energy g< -24.027058 := by
 obtain ⟨-,-,-,-,-,-,-,-,-,-,p,q,E,-⟩ := F
 --> p : ∀ a < 48, 0 < ex a;  q : ∀ i < 6, 0 < no i
 --> E : (∑ k ∈ range 3, ∑ i ∈ range 12, kin (i % 6) (i % 6) k) / 2 + (∑ i ∈ range 12, ∑ j ∈ range 12, if i = j then 0 else J (i % 6) (i % 6) (j % 6) (j % 6) - if i / 6 = j / 6 then J (i % 6) (j % 6) (j % 6) (i % 6) else 0) / 2 - ∑ A ∈ range 6, Z A * ∑ i ∈ range 12, att (i % 6) (i % 6) A + nr < -24.027058
 have P {a b} (h : a∈range 48) (k : b∈range 48) := add_pos (p a (mem_range.1 h)) (p b (mem_range.1 k))
 --> P : ∀ {a b : ℕ}, a ∈ range 48 → b ∈ range 48 → 0 < ex a + ex b
 let C := fun i : I => C1 (i.val%6)
 let f := fun i => orb (C i)
 have o1 (i j) : H (fun x => f i x*f j x*1) (ip (C i) (C j)) := H.bi _ _ _ fun a h b k => (Gov (P h k) _ _).c (fun x => mul_one _) (Se a b)
 have o := o1;simp only [mul_one] at o
 --> o : ∀ (i j : I), H (fun x => f i x * f j x) (ip (C i) (C j))
 have oe (a b : I) (h : a.val/6=b.val/6) : ip (C a) (C b)=if a=b then 1 else 0 := by
  have e (i j) : ip (C1 i) (C1 j)=ip (C0 i) (C0 j)/(√(no i)*√(no j)) := by
   simp only [ip,C1,sum_div];/-> ⊢ ∑ a ∈ range 48, ∑ b ∈ range 48, C0 i a / √(no i) * (C0 j b / √(no j)) * S a b = ∑ x ∈ range 48, ∑ i_1 ∈ range 48, C0 i x * C0 j i_1 * S x i_1 / (√(no i) * √(no j)) -/ exact sum_congr rfl fun _ _ => sum_congr rfl fun _ _ => by ring
  simp only [C,e];split_ifs with n
  --> n : a = b  ⊢ ip (C0 (↑a % 6)) (C0 (↑b % 6)) / (√(no (↑a % 6)) * √(no (↑b % 6))) = 1
  · have z := q (b.val%6) (Nat.mod_lt _ (by decide))
    --> z : 0 < no (↑b % 6)
    rw [n,mul_self_sqrt z.le];/-> ⊢ ip (C0 (↑b % 6)) (C0 (↑b % 6)) / no (↑b % 6) = 1 -/ exact div_self z.ne'
  --> n : ¬a = b  ⊢ ip (C0 (↑a % 6)) (C0 (↑b % 6)) / (√(no (↑a % 6)) * √(no (↑b % 6))) = 0
  rcases (show a.val%6<b.val%6 ∨ b.val%6<a.val%6 by have := Fin.val_ne_of_ne n;omega) with l|l
  --> l : ↑a % 6 < ↑b % 6
  · rw [ips,(gs _ (by omega) _ l).neg_resolve_right q,zero_div]
  --> l : ↑b % 6 < ↑a % 6
  · rw [(gs _ (by omega) _ l).neg_resolve_right q,zero_div]
 have hn : H (fun x => sl f x^2) NN := ((sl1 o oe o1).m (1/12)).c (fun x => by simp [s1e]) (by simp [oe _ _ rfl];/-> ⊢ NN = 12⁻¹ * (NN * 12) -/ ring)
 have A (B) (i j : I) : H (fun x => f i x*f j x*(1/‖x-Q B‖)) (att (i.val%6) (j.val%6) B) := H.bi _ _ _ fun a h b k => (GGc (P h k) (vc (ce a)) (vc (ce b)) (Q B)).c (fun _ => rfl) (by rw [←Se,me,Q,vn])
 have K (k : Fin 3) (i j : I) : H (fun x => dor k (C i) x*dor k (C j) x*1) (kin (i.val%6) (j.val%6) k) := H.bi _ _ _ fun a h b l => ((G2 (P h l) (vc (pc a b)) k (ce a k) (ce b k)).m (4*ex a*ex b*exp (-(ex a*ex b/(ex a+ex b))*‖vc (ce a)-vc (ce b)‖^2))).c (fun x => by
  --> k : Fin 3;  i j : I;  a : ℕ;  h : a ∈ range 48;  b : ℕ;  l : b ∈ range 48;  x : Space
  --> ⊢ ga a x * (-2 * ex a * (x.ofLp k - ce a ↑k)) * (ga b x * (-2 * ex b * (x.ofLp k - ce b ↑k))) * 1 = 4 * ex a * ex b * rexp (-(ex a * ex b / (ex a + ex b)) * ‖vc (ce a) - vc (ce b)‖ ^ 2) * (G (ex a + ex b) (vc (pc a b)) x * ((x.ofLp k - ce a ↑k) * (x.ofLp k - ce b ↑k)))
  have := GG (P h l) (vc (ce a)) (vc (ce b)) x
  --> this : G (ex a) (vc (ce a)) x * G (ex b) (vc (ce b)) x = rexp (-(ex a * ex b / (ex a + ex b)) * ‖vc (ce a) - vc (ce b)‖ ^ 2) * G (ex a + ex b) (mid (ex a) (ex b) (vc (ce a)) (vc (ce b))) x
  rw [me] at this;unfold ga;linear_combination 4*ex a*ex b*(x k-ce a k)*(x k-ce b k)*this) (by simp only [Se,ov,vc];/-> k : Fin 3;  i j : I;  a : ℕ;  h : a ∈ range 48;  b : ℕ;  l : b ∈ range 48  ⊢ (long) -/ ring)
 have W (i j k l : I) : H (fun z : Space×Space => f i z.1*f j z.1*(f k z.2*f l z.2*(1/‖z.1-z.2‖))) (J (i.val%6) (j.val%6) (k.val%6) (l.val%6)) := H.bi _ _ _ fun a ha b hb => (H.bi (range 48) (C k) (C l) fun c hc d hd => eri (P ha hb) (P hc hd) (vc (ce a)) (vc (ce b)) (vc (ce c)) (vc (ce d))).c (fun z => by simp only [f,orb,ga];ring) (by simp only [er,Se,me,vn,C])
 have w := sl2 o oe fun i j k l => (W i j k l).c (fun z => mul_assoc _ _ _) rfl
 --> w : H (fun x => sl f x ^ 2 * ∑ i, ∑ j, 1 / ‖x i - x j‖) (NN * ∑ a, ∑ b, if a = b then 0 else J (↑a % 6) (↑a % 6) (↑b % 6) (↑b % 6) - if ↑a / 6 = ↑b / 6 then J (↑a % 6) (↑b % 6) (↑b % 6) (↑a % 6) else 0)
 have c : ContDiff ℝ (⊤:ℕ∞) (sl f) := by unfold sl f;/-> ⊢ ContDiff ℝ ↑⊤ fun x => ∑ s ∈ PP, sg s * ∏ k, orb (C (s k)) (x k) -/ fun_prop
 have d (x i k) : fderiv ℝ (sl f) x (ev i k)=s1 f (fun a => dor k (C a)) i x := by
  refine HasDerivAt.unique ((c.differentiable (by simp) x).hasFDerivAt.hasLineDerivAt (ev i k)) ?_
  --> ⊢ HasDerivAt (fun t => sl f (x + t • ev i k)) (s1 f (fun a => dor k (C a)) i x) 0
  simp only [←s1e f i,s1,ev,Pi.add_apply,Pi.smul_apply,Pi.single_eq_same,Pi.single_eq_of_ne (Fin.succAbove_ne _ _),smul_zero,add_zero]
  --> ⊢ HasDerivAt (fun t => ∑ x_1 ∈ PP, sg x_1 * (f (x_1 i) (x i + t • EuclideanSpace.single k 1) * ∏ x_2, f (x_1 (Fin.succAbove i x_2)) (x (Fin.succAbove i x_2)))) (∑ x_1 ∈ PP, sg x_1 * (dor k (C (x_1 i)) (x i) * ∏ k, f (x_1 (Fin.succAbove i k)) (x (Fin.succAbove i k)))) 0
  refine HasDerivAt.fun_sum fun s _ => (HasDerivAt.mul_const ?_ _).const_mul _
  --> s : Pm;  x✝ : s ∈ PP
  --> ⊢ HasDerivAt (fun t => f (s i) (x i + t • EuclideanSpace.single k 1)) (dor k (C (s i)) (x i)) 0
  exact HasDerivAt.fun_sum fun a _ => (((nd (x i) (vc (ce a)) k).const_mul (-ex a)).exp.congr_deriv (by simp only [zero_smul,add_zero,ga,G,vc];ring)).const_mul _
 refine cut c (slP f) hn ((H.s univ fun k _ => sl1 o oe (K k)).c (fun x => by rw [sum_comm];simp only [d,mul_one]) rfl) ((((w.m (1/2)).sub (H.s (range 6) fun B _ => (sl1 o oe (A B)).m (Z B))).add (hn.m nr)).c (fun x => by simp only [V,s1e,←mul_sum,mul_left_comm (Z _) (sl f x^2)];ring) rfl) Np (lt_of_eq_of_lt ?_ E)
 rw [div_eq_iff Np.ne']
 simp only [sum_range,Fin.val_inj,mul_left_comm (Z _) NN,←mul_sum];ring
def Loc (w : Y → ℝ) := ∀ K,IsCompact K → IntegrableOn w K
lemma loc {w : Y → ℝ} (h : Integrable fun x : Y => (∏ k,G 1 0 (x k)*G 1 0 (x k))*w x) : Loc w := by
 intro K k
 --> K : Set Y;  k : IsCompact K  ⊢ IntegrableOn w K volume
 have p (x : Y) : (∏ k,G 1 0 (x k)*G 1 0 (x k))≠0 := by unfold G;/-> ⊢ ∏ k, rexp (-1 * ‖x k - 0‖ ^ 2) * rexp (-1 * ‖x k - 0‖ ^ 2) ≠ 0 -/ positivity
 exact (h.integrableOn.continuousOn_mul (Continuous.inv₀ (by unfold G;fun_prop) p).continuousOn k).congr (.of_forall fun x => inv_mul_cancel_left₀ (p x) _)
lemma o2 : (0:ℝ)<1+1 := by norm_num
lemma loc1 (i P) : Loc fun x => 1/‖x i-P‖ :=
 loc ((one (fun _ => Gov o2 0 0) i (GGc o2 0 0 P)).c (fun x => by rw [Fin.prod_univ_succAbove _ i];ring) rfl).1
lemma loc2 (i j) : Loc fun x => 1/‖x i-x j‖ := by
 by_cases n : j=i
 --> n : j = i
 · simp [n,Loc]
 --> n : ¬j = i
 obtain ⟨l,rfl⟩ := Fin.exists_succAbove_eq n
 --> l : Fin 11;  n : ¬Fin.succAbove i l = i  ⊢ Loc fun x => 1 / ‖x i - x (Fin.succAbove i l)‖
 exact loc (two (fun _ => Gov o2 0 0) i l ((eri o2 o2 0 0 0 0).c (fun x => by ring) rfl)).1
lemma cs {f g : Y → ℝ} (s : HasCompactSupport f) (c : Continuous g) (h : ∀ x,f x=0 → g x=0) : Integrable g :=
 c.integrable_of_hasCompactSupport (s.mono fun x => mt (h x))
lemma eni {f} (h : Mo.IsState f) : Integrable (en f) := by
 obtain ⟨c,s,-⟩ := h
 --> c : ContDiff ℝ (↑⊤) f;  s : HasCompactSupport f
 have := c.continuous_fderiv (by simp)
 --> this : Continuous (fderiv ℝ f)
 have v : IntegrableOn V (tsupport f) := (((integrable_finset_sum _ fun i _ => integrable_finset_sum _ fun j _ => loc2 i j _ s).div_const 2).sub (integrable_finset_sum _ fun A _ => (integrable_finset_sum _ fun i _ => loc1 i (Q A) _ s).const_mul _)).add (continuousOn_const.integrableOn_compact s)
 refine ((integrable_finset_sum _ fun i _ => integrable_finset_sum _ fun k _ => cs (s.fderiv_apply ℝ (ev i k)) (by fun_prop) (by simp)).div_const 2).add ?_
 --> ⊢ Integrable (fun x => V x * f x ^ 2) volume
 exact (v.mul_continuousOn (c.continuous.pow 2).continuousOn s).integrable_of_forall_notMem_eq_zero fun x h => by simp [image_eq_zero_of_notMem_tsupport h]
lemma aen (i : I) (P : Space) : ∀ᵐ x : Y,0<‖x i-P‖ :=
 (Measure.ae_eval_ne (fun _ : I => (volume : Measure Space)) i P).mono fun _ h => norm_pos_iff.2 (sub_ne_zero.2 h)
def dv (p q : ℝ → ℝ) (r u a b : ℝ) := (p r+u^2*(r*q r-p r))*a^2+2*r*u*p r*a*b
lemma ibp {f} (h : Mo.IsState f) {p q : ℝ → ℝ} (d : ∀ r,HasDerivAt p (q r) r) (qc : Continuous q) (i k) (P : Space) : H (fun x : Y => dv p q ‖x i-P‖ ((x i-P) k/‖x i-P‖) (f x) (fderiv ℝ f x (ev i k))/‖x i-P‖) 0 := by
 obtain ⟨c,s,-⟩ := h
 --> c : ContDiff ℝ (↑⊤) f;  s : HasCompactSupport f
 have := c.continuous_fderiv (by simp);have := c.continuous
 --> this✝ : Continuous (fderiv ℝ f);  this : Continuous f
 have pc : Continuous p := continuous_iff_continuousAt.2 fun r => (d r).continuousAt
 let r := fun (t : ℝ) (x : Y) => √(‖x i-P‖^2+t)
 have r0 (x) : r 0 x=‖x i-P‖ := by simp [r]
 obtain ⟨C,hC⟩ := ((isCompact_Icc (a:=(0:ℝ)) (b:=1)).prod ((isCompact_closedBall (0:ℝ) 1).prod s)).exists_bound_of_continuousOn (f:=fun z => dv p q (r z.1 z.2.2) z.2.1 (f z.2.2) (fderiv ℝ f z.2.2 (ev i k))) (Continuous.continuousOn (by unfold dv r;/-> ⊢ Continuous fun z => (p √(‖z.2.2 i - P‖ ^ 2 + z.1) + z.2.1 ^ 2 * (√(‖z.2.2 i - P‖ ^ 2 + z.1) * q √(‖z.2.2 i - P‖ ^ 2 + z.1) - p √(‖z.2.2 i - P‖ ^ 2 + z.1))) * f z.2.2 ^ 2 + 2 * √(‖z.2.2 i - P‖ ^ 2 + z.1) * z.2.1 * p √(‖z.2.2 i - P‖ ^ 2 + z.1) * f z.2.2 * (fderiv ℝ f z.2.2) (ev i k) -/ fun_prop))
 --> C : ℝ
 --> hC : ∀ x ∈ Set.Icc 0 1 ×ˢ Metric.closedBall 0 1 ×ˢ tsupport f, ‖dv p q (r x.1 x.2.2) x.2.1 (f x.2.2) ((fderiv ℝ f x.2.2) (ev i k))‖ ≤ C
 let F := fun t x => dv p q (r t x) ((x i-P) k/r t x) (f x) (fderiv ℝ f x (ev i k))/r t x
 obtain ⟨a,b⟩ := dct (F:=F) (fun t => by unfold F dv r;fun_prop) (((loc1 i P _ s).integrable_indicator s.measurableSet).const_mul C) ((aen i P).mono fun x h => ⟨by
  --> x : Y;  h : 0 < ‖x i - P‖  ⊢ ContinuousAt (fun x_1 => F x_1 x) 0
  have : √(‖x i-P‖^2+0)≠0 := by positivity
  unfold F dv r;fun_prop (disch:=assumption),fun t ht => by
  --> x : Y;  h : 0 < ‖x i - P‖;  t : ℝ;  ht : t ∈ Set.Icc 0 1
  --> ⊢ ‖F t x‖ ≤ C * (tsupport f).indicator (fun x => 1 / ‖x i - P‖) x
  by_cases m : x∈tsupport f
  swap;/-> m : x ∉ tsupport f -/ simp [F,dv,m,image_eq_zero_of_notMem_tsupport m]
  --> m : x ∈ tsupport f
  have l : ‖x i-P‖ ≤ ‖r t x‖ := (le_sqrt_of_sq_le (by linarith [ht.1])).trans (le_abs_self _)
  have u := hC (t,(x i-P) k/r t x,x) ⟨ht,by rw [mem_closedBall_zero_iff,norm_div];exact div_le_one_of_le₀ ((PiLp.norm_apply_le _ _).trans l) (norm_nonneg _),m⟩
  --> u : ‖dv p q (r (t, (x i - P).ofLp k / r t x, x).1 (t, (x i - P).ofLp k / r t x, x).2.2) (t, (x i - P).ofLp k / r t x, x).2.1 (f (t, (x i - P).ofLp k / r t x, x).2.2) ((fderiv ℝ f (t, (x i - P).ofLp k / r t x, x).2.2) (ev i k))‖ ≤ C
  rw [Set.indicator_of_mem m,mul_one_div,norm_div]
  --> ⊢ ‖dv p q (r t x) ((x i - P).ofLp k / r t x) (f x) ((fderiv ℝ f x) (ev i k))‖ / ‖r t x‖ ≤ C / ‖x i - P‖
  exact div_le_div₀ ((norm_nonneg _).trans u) u h l⟩)
 --> a : ∀ t ∈ Set.Icc 0 1, Integrable (F t) volume
 --> b : Tendsto (fun t => ∫ (x : Y), F t x) (𝓝[>] 0) (𝓝 (∫ (x : Y), F 0 x))
 suffices H (F 0) 0 by simpa only [F,r0] using this
 refine ⟨a 0 (by simp),tendsto_nhds_unique b (tendsto_const_nhds.congr' ?_)⟩
 --> ⊢ (fun x => 0) =ᶠ[𝓝[>] 0] fun t => ∫ (x : Y), F t x
 filter_upwards [Ioc_mem_nhdsGT one_pos] with t ⟨ht,t1⟩
 --> t : ℝ;  ht : 0 < t;  t1 : t ≤ 1  ⊢ 0 = ∫ (x : Y), F t x
 have rp (x : Y) : √(‖x i-P‖^2+t)≠0 := by positivity
 let g := fun x : Y => (x i k-P k)*p (r t x)/r t x*f x^2
 have gi : Integrable g := cs s (by unfold g r;fun_prop (disch:=exact rp)) (by simp +contextual [g])
 have gd (x) : HasLineDerivAt ℝ g (F t x) x (ev i k) := by
  have R := ((nd (x i) P k).add_const t).sqrt (by positivity)
  --> R : HasDerivAt (fun y => √(‖x i + y • EuclideanSpace.single k 1 - P‖ ^ 2 + t)) (2 * ((x i).ofLp k - P.ofLp k) / (2 * √(‖x i + 0 • EuclideanSpace.single k 1 - P‖ ^ 2 + t))) 0
  have D : HasDerivAt (fun t : ℝ => f (x+t•ev i k)) _ 0 := (c.differentiable (by simp) x).hasFDerivAt.hasLineDerivAt _
  --> D : HasDerivAt (fun t => f (x + t • ev i k)) ((fderiv ℝ f x) (ev i k)) 0
  have T := (((((hasDerivAt_id' (0:ℝ)).const_add (x i k)).sub_const (P k)).fun_mul ((d _).comp 0 R)).fun_div R (by positivity)).fun_mul (D.fun_pow 2)
  refine (T.congr_deriv ?_).congr_of_eventuallyEq (.of_forall fun z => by simp [g,r,ev])
  simp [F,dv,r];field_simp;ring
 have := integral_bilinear_hasLineDerivAt_right_eq_neg_left_of_integrable (μ:=volume) (B:=ContinuousLinearMap.mul ℝ ℝ) (f:=fun _ : Y => 1) (f':=fun _ => 0) (g:=g) (g':=F t) (v:=ev i k) (by simp) (by simpa using a t ⟨ht.le,t1⟩) (by simpa using gi) (by intros;exact hasDerivAt_const _ _) (by intros;/-> x✝ : Y;  a✝ : x✝ ∈ tsupport fun x => 1  ⊢ HasLineDerivAt ℝ g (F t x✝) x✝ (ev i k) -/ apply gd)
 --> this : ∫ (x : Y), ((ContinuousLinearMap.mul ℝ ℝ) 1) (F t x) = -∫ (x : Y), ((ContinuousLinearMap.mul ℝ ℝ) 0) (g x)
 simpa using this.symm
def pp (B n r) := ∑ j∈range 24,tm B j n r
lemma ppd (B r) : HasDerivAt (pp B 2) (-2*pp B 1 r) r := by
 have m (x : ℝ) : HasDerivAt (fun x : ℝ => max x 0^2) (2*max x 0) x := by
  refine hasDerivAt_of_hasDerivAt_of_ne' (x:=0) (g:=fun x : ℝ => 2*max x 0) (fun y n => ?_) (by fun_prop) (by fun_prop) x
  --> y : ℝ;  n : y ≠ 0  ⊢ HasDerivAt (fun x => max x 0 ^ 2) (2 * max y 0) y
  rcases n.lt_or_gt with h|h
  --> h : y < 0
  · exact ((hasDerivAt_const y (0:ℝ)).congr_deriv (by simp [h.le])).congr_of_eventuallyEq ((eventually_le_nhds h).mono fun z h => by simp [h])
  --> h : 0 < y
  · exact ((hasDerivAt_pow 2 y).congr_deriv (by simp [h.le])).congr_of_eventuallyEq ((eventually_ge_nhds h).mono fun z h => by simp [h])
 unfold pp tm;rw [mul_sum]
 --> ⊢ HasDerivAt (fun r => ∑ j ∈ range 24, ke B j * max (kt B j - r) 0 ^ 2) (∑ i ∈ range 24, -2 * (ke B i * max (kt B i - r) 0 ^ 1)) r
 exact HasDerivAt.fun_sum fun j _ => (((m _).comp r ((hasDerivAt_id' r).const_sub (kt B j))).const_mul (ke B j)).congr_deriv (by ring)
lemma ppb (B n) {l r h} (a : l ≤ r) (b : r ≤ h) : pl B n l h ≤ pp B n r ∧ pp B n r ≤ ph B n l h := by
 have this (j) : tm B j n r∈Set.uIcc (tm B j n l) (tm B j n h) := by
  have u : max (kt B j-r) 0^n ≤ max (kt B j-l) 0^n := by gcongr
  have v : max (kt B j-h) 0^n ≤ max (kt B j-r) 0^n := by gcongr
  rw [Set.mem_uIcc];unfold tm
  --> ⊢ ke B j * max (kt B j - l) 0 ^ n ≤ ke B j * max (kt B j - r) 0 ^ n ∧ ke B j * max (kt B j - r) 0 ^ n ≤ ke B j * max (kt B j - h) 0 ^ n ∨ ke B j * max (kt B j - h) 0 ^ n ≤ ke B j * max (kt B j - r) 0 ^ n ∧ ke B j * max (kt B j - r) 0 ^ n ≤ ke B j * max (kt B j - l) 0 ^ n
  rcases le_total (ke B j) 0 with h|h
  --> b : r ≤ h✝;  v : max (kt B j - h✝) 0 ^ n ≤ max (kt B j - r) 0 ^ n;  h : ke B j ≤ 0
  --> ⊢ … ∧ ke B j * max (kt B j - r) 0 ^ n ≤ ke B j * max (kt B j - h✝) 0 ^ n ∨ ke B j * max (kt B j - h✝) 0 ^ n ≤ ke B j * max (kt B j - r) 0 ^ n ∧ …
  · left;/-> ⊢ ke B j * max (kt B j - l) 0 ^ n ≤ ke B j * max (kt B j - r) 0 ^ n ∧ ke B j * max (kt B j - r) 0 ^ n ≤ ke B j * max (kt B j - h✝) 0 ^ n -/ constructor <;> nlinarith
  --> b : r ≤ h✝;  v : max (kt B j - h✝) 0 ^ n ≤ max (kt B j - r) 0 ^ n;  h : 0 ≤ ke B j
  --> ⊢ … ∧ ke B j * max (kt B j - r) 0 ^ n ≤ ke B j * max (kt B j - h✝) 0 ^ n ∨ ke B j * max (kt B j - h✝) 0 ^ n ≤ ke B j * max (kt B j - r) 0 ^ n ∧ …
  · right;/-> ⊢ ke B j * max (kt B j - h✝) 0 ^ n ≤ ke B j * max (kt B j - r) 0 ^ n ∧ ke B j * max (kt B j - r) 0 ^ n ≤ ke B j * max (kt B j - l) 0 ^ n -/ constructor <;> nlinarith
 exact ⟨sum_le_sum fun j _ => (this j).1,sum_le_sum fun j _ => (this j).2⟩
lemma gp (n) : 0 ≤ gr n := by unfold gr;/-> ⊢ 0 ≤ 8 * (↑n / 100000) ^ 2 + 9992 * (↑n / 100000) ^ 24 -/ positivity
lemma cov {r : ℝ} (p : 0<r) (h : r ≤ 10000) : ∃ n<100000,gr n ≤ r ∧ r ≤ gr (n+1) := by
 by_contra! c
 --> c : ∀ n < 100000, gr n ≤ r → gr (n + 1) < r  ⊢ False
 have this (n) : n ≤ 100000 → gr n<r := by
  induction n with
  --> ⊢ 0 ≤ 100000 → gr 0 < r
  | zero => simp [gr,p]
  --> i : n ≤ 100000 → gr n < r  ⊢ n + 1 ≤ 100000 → gr (n + 1) < r
  | succ n i => exact fun h => c n h (i (by omega)).le
 have := this _ le_rfl;norm_num [gr] at this;/-> this : 10000 < r -/ linarith
lemma ovm {a b l r : ℝ} (p : 0<a) (q : 0<b) (z : 0 ≤ l) (h : l ≤ r) : ov a b (r^2) ≤ ov a b (l^2) := by simp only [ov,neg_mul];/-> ⊢ √(π / (a + b)) ^ 3 * rexp (-(a * b / (a + b) * r ^ 2)) ≤ √(π / (a + b)) ^ 3 * rexp (-(a * b / (a + b) * l ^ 2)) -/ gcongr
def gg (B r) := U B r-pp B 1 r-th B/2*pp B 2 r^2+(pp B 2 r-Z B)/r
section
variable (F : Facts)
include F
lemma pz {B r} (b : B<6) (h : R B ≤ r) (n) : pp B (n+1) r=0 := sum_eq_zero fun j m => by simp [tm,(F.2.1 B b j (mem_range.1 m)).trans h]
lemma cke {B n r t} (hb : B<6) (p : 0<r) (a : gr n ≤ r) (b : r ≤ gr (n+1)) (h : 0 ≤ ck B n t) : t ≤ gg B r := by
 have u : U B (gr (n+1)) ≤ U B r := sum_le_sum fun k m => by
  --> k : ℕ;  m : k ∈ range 16
  --> ⊢ kc k * ∑ m ∈ range 3, kq B k m * ov (ka k) (kb k m) (gr (n + 1) ^ 2) ≤ kc k * ∑ m ∈ range 3, kq B k m * ov (ka k) (kb k m) (r ^ 2)
  obtain ⟨x,y,z⟩ := F.1 k (mem_range.1 m)
  --> x : 0 < ka k;  y : 0 ≤ kc k;  z : ∀ m < 3, 0 < kb k m ∧ ∀ B < 6, 0 ≤ kq B k m
  exact mul_le_mul_of_nonneg_left (sum_le_sum fun j m => have w := z j (mem_range.1 m);mul_le_mul_of_nonneg_left (ovm x w.1 p.le b) (w.2 B hb)) y
 obtain ⟨c,d⟩ := ppb B 2 a b
 --> c : pl B 2 (gr n) (gr (n + 1)) ≤ pp B 2 r;  d : pp B 2 r ≤ ph B 2 (gr n) (gr (n + 1))
 have e : pp B 2 r^2 ≤ max (pl B 2 (gr n) (gr (n+1))^2) (ph B 2 (gr n) (gr (n+1))^2) := by
  rcases le_total (pp B 2 r) 0 with h|h
  --> h : pp B 2 r ≤ 0
  exacts [le_max_of_le_left (by nlinarith),le_max_of_le_right (by nlinarith)]
 have e := mul_le_mul_of_nonneg_left e (show 0 ≤ th B/2 by unfold th;/-> ⊢ 0 ≤ ↑(if B = 3 ∨ B = 4 then 2 else 1) / 2 -/ positivity)
 --> e : th B / 2 * pp B 2 r ^ 2 ≤ th B / 2 * max (pl B 2 (gr n) (gr (n + 1)) ^ 2) (ph B 2 (gr n) (gr (n + 1)) ^ 2)
 have : t-yy B n ≤ (pp B 2 r-Z B)/r := by
  rw [le_div_iff₀ p];rw [ck,nn,←min_add_add_left,le_min_iff] at h
  --> h : 0 ≤ pl B 2 (gr n) (gr (n + 1)) - Z B + gr n * (yy B n - t) ∧ 0 ≤ pl B 2 (gr n) (gr (n + 1)) - Z B + gr (n + 1) * (yy B n - t)
  --> ⊢ (t - yy B n) * r ≤ pp B 2 r - Z B
  rcases le_total t (yy B n) with k|k <;> nlinarith only [h.1,h.2,k,a,b,c]
 unfold yy at this;unfold gg;/-> this : t - (U B (gr (n + 1)) - ph B 1 (gr n) (gr (n + 1)) - th B / 2 * max (pl B 2 (gr n) (gr (n + 1)) ^ 2) (ph B 2 (gr n) (gr (n + 1)) ^ 2)) ≤ (pp B 2 r - Z B) / r  ⊢ t ≤ U B r - pp B 1 r - th B / 2 * pp B 2 r ^ 2 + (pp B 2 r - Z B) / r -/ linarith [(ppb B 1 a b).2]
lemma wle {r} (p : 0<r) : ww r ≤ 1/r := by
 obtain ⟨f,-,-,-,-,g,t,-⟩ := F
 --> f : ∀ k < 16, 0 < ka k ∧ 0 ≤ kc k ∧ ∀ m < 3, 0 < kb k m ∧ ∀ B < 6, 0 ≤ kq B k m
 --> g : ∀ n < 100000, gr (n + 1) * ww (gr n) ≤ 1
 --> t : ∑ k ∈ range 16, kc k * √(π / (ka k + ka k)) ^ 3 / (ka k * ka k / (ka k + ka k)) ≤ 10000
 rw [le_div_iff₀' p]
 --> ⊢ r * ww r ≤ 1
 rcases le_total r 10000 with h|h
 --> h : r ≤ 10000
 · obtain ⟨n,l,a,b⟩ := cov p h
   --> n : ℕ;  l : n < 100000;  a : gr n ≤ r;  b : r ≤ gr (n + 1)
   have : ww r ≤ ww (gr n) := sum_le_sum fun k m => have w := f k (mem_range.1 m);mul_le_mul_of_nonneg_left (ovm w.1 w.1 (gp n) a) w.2.1
   have := g n l
   --> this : gr (n + 1) * ww (gr n) ≤ 1
   rcases le_total (ww r) 0 with z|z <;> nlinarith
 --> h : 10000 ≤ r
 have : r^2*ww r ≤ 10000 := by
  rw [ww,mul_sum];refine (sum_le_sum fun k m => ?_).trans t
  --> k : ℕ;  m : k ∈ range 16
  --> ⊢ r ^ 2 * (kc k * ov (ka k) (ka k) (r ^ 2)) ≤ kc k * √(π / (ka k + ka k)) ^ 3 / (ka k * ka k / (ka k + ka k))
  obtain ⟨x,y,-⟩ := f k (mem_range.1 m)
  --> x : 0 < ka k;  y : 0 ≤ kc k
  rw [le_div_iff₀ (by positivity),ov];generalize ka k*ka k/(ka k+ka k)=a
  --> a : ℝ
  --> ⊢ r ^ 2 * (kc k * (√(π / (ka k + ka k)) ^ 3 * rexp (-a * r ^ 2))) * a ≤ kc k * √(π / (ka k + ka k)) ^ 3
  have : a*r^2*exp (-a*r^2) ≤ 1 := by rw [neg_mul,exp_neg,mul_inv_le_iff₀ (exp_pos _)];/-> ⊢ a * r ^ 2 ≤ 1 * rexp (a * r ^ 2) -/ linarith [add_one_le_exp (a*r^2)]
  linarith [mul_le_mul_of_nonneg_left this (show 0 ≤ kc k*√(π/(ka k+ka k))^3 by positivity)]
 nlinarith
lemma gmu (x : Space) (p : ∀ B,0<‖x-Q B‖) : mu ≤ ∑ B∈range 6,gg B ‖x-Q B‖ := by
 have ⟨f,_,d,e,o,_,_,u,v,_⟩ := F
 --> f : ∀ k < 16, 0 < ka k ∧ 0 ≤ kc k ∧ ∀ m < 3, 0 < kb k m ∧ ∀ B < 6, 0 ≤ kq B k m
 --> left✝² : ∀ B < 6, ∀ j < 24, kt B j ≤ R B
 --> d : ∀ A < 6, ∀ B < 6, A = B ∨ 0 ≤ be A B ∧ (A = 3 ∧ B = 4 ∨ A = 4 ∧ B = 3 ∨ R A + R B ≤ dd A B)
 --> e : ∀ A < 6, (∀ B < 6, R A + dd A B ≤ 10000) ∧ oo A ≤ -3e-4 ∧ mu ≤ ∑ B ∈ range 6, al A B ∧ ∑ B ∈ range 6, be A B ≤ 0
 --> o : mu ≤ ∑ B ∈ range 6, oo B;  left✝¹ : ∀ n < 100000, gr (n + 1) * ww (gr n) ≤ 1
 --> left✝ : ∑ k ∈ range 16, kc k * √(π / (ka k + ka k)) ^ 3 / (ka k * ka k / (ka k + ka k)) ≤ 10000
 --> u : ∀ n < 100000, ∀ B < 6, gr (n + 1) < R B ∨ 0 ≤ ck B n (oo B)
 --> v : ∀ n < 100000, ∀ A < 6, ∀ B < 6, gr (n + 1) < dd A B - R A ∨ dd A B + R A < gr n ∨ 0 ≤ ck B n (al A B - be A B * |gr n - dd A B| + |be A B| * (gr (n + 1) - gr n))
 by_cases! c : ∃ A<6,‖x-Q A‖<R A
 --> c : ∃ A < 6, ‖x - Q A‖ < R A
 · obtain ⟨A,a,c⟩ := c
   --> A : ℕ;  a : A < 6;  c : ‖x - Q A‖ < R A
   obtain ⟨e0,-,e1,e2⟩ := e A a
   --> e0 : ∀ B < 6, R A + dd A B ≤ 10000;  e1 : mu ≤ ∑ B ∈ range 6, al A B;  e2 : ∑ B ∈ range 6, be A B ≤ 0
   refine le_trans (b:=∑ B∈range 6,(al A B-be A B*‖x-Q A‖)) (by rw [sum_sub_distrib,←sum_mul];nlinarith only [p A,e1,e2]) (sum_le_sum fun B b => ?_)
   --> B : ℕ;  b : B ∈ range 6  ⊢ al A B - be A B * ‖x - Q A‖ ≤ gg B ‖x - Q B‖
   rw [mem_range] at b
   --> b : B < 6
   have t : |‖x-Q B‖-dd A B| ≤ ‖x-Q A‖ := by simpa [dde] using abs_norm_sub_norm_le (x-Q B) (Q A-Q B)
   have ⟨t1,t2⟩ := abs_le.1 t
   --> t1 : -‖x - Q A‖ ≤ ‖x - Q B‖ - dd A B;  t2 : ‖x - Q B‖ - dd A B ≤ ‖x - Q A‖
   obtain ⟨n,l,y,z⟩ := cov (p B) (by linarith [e0 B b])
   --> n : ℕ;  l : n < 100000;  y : gr n ≤ ‖x - Q B‖;  z : ‖x - Q B‖ ≤ gr (n + 1)
   have w := cke F b (p B) y z (((v n l A a B b).resolve_left (by linarith)).resolve_left (by linarith))
   --> w : al A B - be A B * |gr n - dd A B| + |be A B| * (gr (n + 1) - gr n) ≤ gg B ‖x - Q B‖
   have s : be A B*|‖x-Q B‖-dd A B| ≤ be A B*‖x-Q A‖ := by
    rcases d A a B b with h|h
    --> h : A = B
    · simp [h,dd]
    --> h : 0 ≤ be A B ∧ (A = 3 ∧ B = 4 ∨ A = 4 ∧ B = 3 ∨ R A + R B ≤ dd A B)
    exact mul_le_mul_of_nonneg_left t h.1
   have k : |(|gr n-dd A B|-|‖x-Q B‖-dd A B|)| ≤ gr (n+1)-gr n := (abs_abs_sub_abs_le _ _).trans (abs_le.2 ⟨by linarith,by linarith⟩)
   have k := mul_le_mul_of_nonneg_left k (abs_nonneg (be A B))
   --> k : |be A B| * ||gr n - dd A B| - |‖x - Q B‖ - dd A B|| ≤ |be A B| * (gr (n + 1) - gr n)
   rw [←abs_mul] at k;/-> k : |be A B * (|gr n - dd A B| - |‖x - Q B‖ - dd A B|)| ≤ |be A B| * (gr (n + 1) - gr n) -/ linarith [(abs_le.1 k).2]
 --> c : ∀ A < 6, R A ≤ ‖x - Q A‖
 refine o.trans (sum_le_sum fun B b => ?_)
 --> B : ℕ;  b : B ∈ range 6  ⊢ oo B ≤ gg B ‖x - Q B‖
 rw [mem_range] at b
 --> b : B < 6
 rcases le_total ‖x-Q B‖ 10000 with h|h
 --> h : ‖x - Q B‖ ≤ 10000
 · obtain ⟨n,l,y,z⟩ := cov (p B) h
   --> n : ℕ;  l : n < 100000;  y : gr n ≤ ‖x - Q B‖;  z : ‖x - Q B‖ ≤ gr (n + 1)
   exact cke F b (p B) y z ((u n l B b).resolve_left (by linarith [c B b]))
 --> h : 10000 ≤ ‖x - Q B‖
 have U0 : 0 ≤ U B ‖x-Q B‖ := sum_nonneg fun k m => have w := (f k (mem_range.1 m)).2;mul_nonneg w.1 (sum_nonneg fun j m => mul_nonneg ((w.2 j (mem_range.1 m)).2 B b) (by unfold ov;/-> k : ℕ;  m✝ : k ∈ range 16;  w : 0 ≤ kc k ∧ ∀ m < 3, 0 < kb k m ∧ ∀ B < 6, 0 ≤ kq B k m;  j : ℕ;  m : j ∈ range 3  ⊢ 0 ≤ √(π / (ka k + kb k j)) ^ 3 * rexp (-(ka k * kb k j / (ka k + kb k j)) * ‖x - Q B‖ ^ 2) -/ positivity))
 have z : Z B ≤ 3 := by unfold Z;/-> ⊢ ↑(if B < 3 then 3 else 1) ≤ 3 -/ split_ifs <;> norm_num
 have : -0.0003 ≤ (0-Z B)/‖x-Q B‖ := by rw [le_div_iff₀ (p B)];/-> ⊢ -3e-4 * ‖x - Q B‖ ≤ 0 - Z B -/ linarith
 rw [gg,pz F b (c B b) 0,pz F b (c B b) 1];/-> ⊢ oo B ≤ U B ‖x - Q B‖ - 0 - th B / 2 * 0 ^ 2 + (0 - Z B) / ‖x - Q B‖ -/ linarith [(e B b).2.1]
lemma ons (x : Y) (p : ∀ i j,i≠j → 0<‖x i-x j‖) : (∑ i,∑ B∈range 6,U B ‖x i-Q B‖)-6*ww 0-(∑ k∈range 16,kc k*qq k)/2 ≤ (∑ i,∑ j,1/‖x i-x j‖)/2 := by
 have a : ∑ i,∑ j,ww ‖x i-x j‖ ≤ ∑ i,∑ j,(1/‖x i-x j‖+if i=j then ww 0 else 0) := sum_le_sum fun i _ => sum_le_sum fun j _ => by
  --> i : I;  x✝¹ : i ∈ univ;  j : I;  x✝ : j ∈ univ
  --> ⊢ ww ‖x i - x j‖ ≤ 1 / ‖x i - x j‖ + if i = j then ww 0 else 0
  by_cases h : i=j
  --> h : i = j
  · simp [h]
  --> h : ¬i = j
  simpa [h] using wle F (p i j h)
 simp only [sum_add_distrib,sum_ite_eq,mem_univ,if_true,sum_const,card_univ,Fintype.card_fin,nsmul_eq_mul,Nat.cast_ofNat] at a
 --> a : ∑ i, ∑ j, ww ‖x i - x j‖ ≤ ∑ x_1, ∑ x_2, 1 / ‖x x_1 - x x_2‖ + 12 * ww 0
 have b (k) (m : k∈range 16) : 2*(kc k*∑ i,∑ B∈range 6,∑ m∈range 3,kq B k m*ov (ka k) (kb k m) (‖x i-Q B‖^2)) ≤ kc k*(∑ i,∑ j,ov (ka k) (ka k) (‖x i-x j‖^2))+kc k*qq k := by
  obtain ⟨s,t,u⟩ := F.1 k (mem_range.1 m)
  --> s : 0 < ka k;  t : 0 ≤ kc k;  u : ∀ m < 3, 0 < kb k m ∧ ∀ B < 6, 0 ≤ kq B k m
  have u {j} (m : j∈range 3) := (u j (mem_range.1 m)).1
  --> u : ∀ {j : ℕ}, j ∈ range 3 → 0 < kb k j
  let f := fun z => ∑ i,G (ka k) (x i) z
  let g := fun z => ∑ B∈range 6,∑ m∈range 3,kq B k m*G (kb k m) (Q B) z
  have A := (H.s univ fun i _ => H.s univ fun j _ => Gov (add_pos s s) (x i) (x j)).c (g:=fun z => f z*f z) (fun z => sum_mul_sum ..) rfl
  --> A : H (fun z => f z * f z) (∑ i, ∑ i_1, ov (ka k) (ka k) (‖x i - x i_1‖ ^ 2))
  have B := (H.s univ fun i _ => H.s (range 6) fun B _ => H.s (range 3) fun m h => (Gov (add_pos s (u h)) (x i) (Q B)).m (kq B k m)).c (g:=fun z => f z*g z) (fun z => by simp only [f,sum_mul];simp only [g,mul_sum,mul_left_comm]) rfl
  --> B : H (fun z => f z * g z) (∑ i, ∑ i_1 ∈ range 6, ∑ i_2 ∈ range 3, kq i_1 k i_2 * ov (ka k) (kb k i_2) (‖x i - Q i_1‖ ^ 2))
  have C := (H.s (range 6) fun A _ => H.s (range 3) fun m h => H.s (range 6) fun B _ => H.s (range 3) fun n l => (Gov (add_pos (u h) (u l)) (Q A) (Q B)).m (kq A k m*kq B k n)).c (g:=fun z => g z*g z) (b:=qq k) (fun z => by simp only [g,sum_mul];simp only [mul_sum];(iterate 4 refine sum_congr rfl fun _ _ => ?_);ring) (by simp only [qq,dde])
  --> C : H (fun z => g z * g z) (qq k)
  have := integral_mono (B.m 2).1 (A.add C).1 fun z => by dsimp only;/-> z : Space  ⊢ 2 * (f z * g z) ≤ f z * f z + g z * g z -/ linarith [sq_nonneg (f z-g z)]
  --> this : ∫ (x : Space), 2 * (f x * g x) ≤ ∫ (x : Space), f x * f x + g x * g x
  rw [(B.m 2).2,(A.add C).2] at this;/-> this : 2 * ∑ i, ∑ i_1 ∈ range 6, ∑ i_2 ∈ range 3, kq i_1 k i_2 * ov (ka k) (kb k i_2) (‖x i - Q i_1‖ ^ 2) ≤ ∑ i, ∑ i_1, ov (ka k) (ka k) (‖x i - x i_1‖ ^ 2) + qq k -/ linarith [mul_le_mul_of_nonneg_left this t]
 have b := sum_le_sum b
 --> b : ∑ i ∈ range 16, 2 * (kc i * ∑ i_1, ∑ B ∈ range 6, ∑ m ∈ range 3, kq B i m * ov (ka i) (kb i m) (‖x i_1 - Q B‖ ^ 2)) ≤ ∑ i ∈ range 16, (kc i * ∑ i_1, ∑ j, ov (ka i) (ka i) (‖x i_1 - x j‖ ^ 2) + kc i * qq i)
 rw [←mul_sum,sum_add_distrib,two_mul] at b
 --> b : ∑ i ∈ range 16, kc i * … + ∑ i ∈ range 16, kc i * ∑ i_1, ∑ B ∈ range 6, ∑ m ∈ range 3, kq B i m * ov (ka i) (kb i m) (‖x i_1 - Q B‖ ^ 2) ≤ ∑ x_1 ∈ range 16, kc x_1 * ∑ i, ∑ j, ov (ka x_1) (ka x_1) (‖x i - x j‖ ^ 2) + ∑ x ∈ range 16, kc x * qq x
 generalize ww 0=w at *
 --> w : ℝ;  a : ∑ i, ∑ j, ww ‖x i - x j‖ ≤ ∑ x_1, ∑ x_2, 1 / ‖x x_1 - x x_2‖ + 12 * w
 --> ⊢ ∑ i, ∑ B ∈ range 6, U B ‖x i - Q B‖ - 6 * w - (∑ k ∈ range 16, kc k * qq k) / 2 ≤ (∑ i, ∑ j, 1 / ‖x i - x j‖) / 2
 simp only [U,ww,mul_sum,sum_comm (s:=(univ:Finset I)) (t:=range 16),sum_comm (s:=range 6) (t:=range 16)] at a b ⊢
 --> a : ∑ y ∈ range 16, ∑ x_1, ∑ x_2, kc y * ov (ka y) (ka y) (‖x x_1 - x x_2‖ ^ 2) ≤ …
 --> b : ∑ x_1 ∈ range 16, ∑ x_2, ∑ x_3 ∈ range 6, ∑ i ∈ range 3, kc x_1 * (kq x_3 x_1 i * ov (ka x_1) (kb x_1 i) (‖x x_2 - Q x_3‖ ^ 2)) + ∑ x_1 ∈ range 16, ∑ x_2, ∑ x_3 ∈ range 6, ∑ i ∈ range 3, kc x_1 * (kq x_3 x_1 i * ov (ka x_1) (kb x_1 i) (‖x x_2 - Q x_3‖ ^ 2)) ≤ ∑ x_1 ∈ range 16, ∑ x_2, ∑ i, kc x_1 * ov (ka x_1) (ka x_1) (‖x x_2 - x i‖ ^ 2) + ∑ x ∈ range 16, kc x * qq x
 --> ⊢ ∑ y ∈ range 16, ∑ x_1, ∑ x_2 ∈ range 6, ∑ i ∈ range 3, kc y * (kq x_2 y i * ov (ka y) (kb y i) (‖x x_1 - Q x_2‖ ^ 2)) - 6 * w - (∑ k ∈ range 16, kc k * qq k) / 2 ≤ (∑ i, ∑ j, 1 / ‖x i - x j‖) / 2
 linarith
lemma pt (x : Space) (p : ∀ B,0<‖x-Q B‖) (a : ℝ) (b : Fin 3 → ℝ) : mu*a^2+(-1/2)*(∑ B∈range 6,∑ k,dv (pp B 2) (fun r => -2*pp B 1 r) ‖x-Q B‖ ((x-Q B) k/‖x-Q B‖) a (b k)/‖x-Q B‖) ≤ (∑ k,b k^2)/2+(∑ B∈range 6,(U B ‖x-Q B‖-Z B*(1/‖x-Q B‖)))*a^2 := by
 let w := fun k B => -pp B 2 ‖x-Q B‖*((x-Q B) k/‖x-Q B‖)*a
 have z (k A B) (h : A<B ∧ B<6 ∧ ¬(A=3 ∧ B=4)) : w k A*w k B=0 := by
  have d : R A+R B ≤ dd A B := (((F.2.2.1 A (by omega) B h.2.1).resolve_left (by omega)).2.resolve_left h.2.2).resolve_left (by omega)
  have t := dist_triangle_left (Q A) (Q B) x
  --> t : dist (Q A) (Q B) ≤ dist x (Q A) + dist x (Q B)
  simp only [dist_eq_norm,dde] at t d
  --> t : ‖Q A - Q B‖ ≤ ‖x - Q A‖ + ‖x - Q B‖;  d : R A + R B ≤ ‖Q A - Q B‖
  rcases le_total (R A) ‖x-Q A‖ with l|l
  --> l : R A ≤ ‖x - Q A‖
  · simp [w,pz F (by omega) l 1]
  --> l : ‖x - Q A‖ ≤ R A
  · simp [w,pz F h.2.1 (r:=‖x-Q B‖) (by linarith) 1]
 have s (k) : ∑ B∈range 6,(w k B*b k-th B/2*w k B^2) ≤ b k^2/2 := by
  have z := z k
  --> z : ∀ (A B : ℕ), A < B ∧ B < 6 ∧ ¬(A = 3 ∧ B = 4) → w k A * w k B = 0
  generalize w k=v at z
  --> v : ℕ → ℝ;  z : ∀ (A B : ℕ), A < B ∧ B < 6 ∧ ¬(A = 3 ∧ B = 4) → v A * v B = 0
  --> ⊢ ∑ B ∈ range 6, (v B * b k - th B / 2 * v B ^ 2) ≤ b k ^ 2 / 2
  norm_num [sum_range_succ,th]
  --> ⊢ v 0 * b k + v 1 * b k + v 2 * b k + v 3 * b k + v 4 * b k + v 5 * b k ≤ b k ^ 2 / 2 + (1 / 2 * v 0 ^ 2 + 1 / 2 * v 1 ^ 2 + 1 / 2 * v 2 ^ 2 + v 3 ^ 2 + v 4 ^ 2 + 1 / 2 * v 5 ^ 2)
  linarith [sq_nonneg (b k-v 0-v 1-v 2-v 3-v 4-v 5),sq_nonneg (v 3-v 4),z 0 1 (by decide),z 0 2 (by decide),z 1 2 (by decide),z 0 3 (by decide),z 1 3 (by decide),z 2 3 (by decide),z 0 4 (by decide),z 1 4 (by decide),z 2 4 (by decide),z 0 5 (by decide),z 1 5 (by decide),z 2 5 (by decide),z 3 5 (by decide),z 4 5 (by decide)]
 have e (B) : (-1/2)*(∑ k,dv (pp B 2) (fun r => -2*pp B 1 r) ‖x-Q B‖ ((x-Q B) k/‖x-Q B‖) a (b k)/‖x-Q B‖)=(∑ k,(w k B*b k-th B/2*w k B^2))+(U B ‖x-Q B‖-Z B*(1/‖x-Q B‖))*a^2-gg B ‖x-Q B‖*a^2 := by
  have n := ns (x-Q B);have p := p B
  --> n : ‖x - Q B‖ ^ 2 = ∑ k, (x - Q B).ofLp k ^ 2;  p : 0 < ‖x - Q B‖
  simp only [Fin.sum_univ_three,w,dv,gg] at n ⊢
  --> n : ‖x - Q B‖ ^ 2 = (x - Q B).ofLp 0 ^ 2 + (x - Q B).ofLp 1 ^ 2 + (x - Q B).ofLp 2 ^ 2  ⊢ (long)
  generalize ‖x-Q B‖=r at n p ⊢
  --> r : ℝ;  n : r ^ 2 = (x - Q B).ofLp 0 ^ 2 + (x - Q B).ofLp 1 ^ 2 + (x - Q B).ofLp 2 ^ 2;  p : 0 < r
  --> ⊢ (long)
  linear_combination (norm:=(field_simp;ring)) (a^2*(pp B 1 r+pp B 2 r/(2*r)+th B/2*pp B 2 r^2)/r^2)*n.symm
 rw [mul_sum];simp only [e]
 --> ⊢ mu * a ^ 2 + ∑ x_1 ∈ range 6, (∑ k, (w k x_1 * b k - th x_1 / 2 * w k x_1 ^ 2) + (U x_1 ‖x - Q x_1‖ - Z x_1 * (1 / ‖x - Q x_1‖)) * a ^ 2 - gg x_1 ‖x - Q x_1‖ * a ^ 2) ≤ …
 rw [sum_sub_distrib,sum_add_distrib,←sum_mul,←sum_mul,sum_comm,sum_div]
 --> ⊢ mu * a ^ 2 + (∑ y, ∑ x ∈ range 6, (w y x * b y - th x / 2 * w y x ^ 2) + (∑ i ∈ range 6, (U i ‖x - Q i‖ - Z i * (1 / ‖x - Q i‖))) * a ^ 2 - (∑ i ∈ range 6, gg i ‖x - Q i‖) * a ^ 2) ≤ ∑ i, b i ^ 2 / 2 + …
 linarith [sum_le_sum (s:=univ) fun k _ => s k,mul_le_mul_of_nonneg_right (gmu F x p) (sq_nonneg a)]
lemma lower {f} (h : Mo.IsState f) : -38.0515 ≤ Mo.energy f := by
 have E := F.2.2.2.2.2.2.2.2.2.1
 --> E : -38.0515 ≤ 12 * mu - 6 * ww 0 - (∑ k ∈ range 16, kc k * qq k) / 2 + nr
 have u := ((H.of h.2.2.2 one_ne_zero).m (-38.0515)).add (H.s univ fun i _ => (H.s (range 6) fun B _ => H.s univ fun k _ => ibp h (ppd B) (by unfold pp tm;fun_prop) i k (Q B)).m (-1/2))
 --> u : H (fun x => -38.0515 * f x ^ 2 + ∑ i, -1 / 2 * ∑ i_1 ∈ range 6, ∑ i_2, dv (pp i_1 2) (fun r => -2 * pp i_1 1 r) ‖x i - Q i_1‖ ((x i - Q i_1).ofLp i_2 / ‖x i - Q i_1‖) (f x) ((fderiv ℝ f x) (ev i i_2)) / ‖x i - Q i_1‖) (-38.0515 * 1 + ∑ i, -1 / 2 * ∑ i ∈ range 6, ∑ i, 0)
 have d (i j : I) : ∀ᵐ x : Y,i≠j → 0<‖x i-x j‖ := by
  by_cases n : i=j
  --> n : i = j
  · simp [n]
  --> n : ¬i = j
  have := Measure.addHaar_submodule (volume:Measure Y) (LinearMap.eqLocus (LinearMap.proj i : Y →ₗ[ℝ] Space) (LinearMap.proj j)) (fun e => by
   --> e : (LinearMap.proj i).eqLocus (LinearMap.proj j) = ⊤  ⊢ False
   have := Submodule.eq_top_iff'.1 e (ev i 0)
   --> this : ev i 0 ∈ (LinearMap.proj i).eqLocus (LinearMap.proj j)
   simp [ev,Ne.symm n] at this)
  --> this : volume ↑((LinearMap.proj i).eqLocus (LinearMap.proj j)) = 0
  exact (measure_eq_zero_iff_ae_notMem.1 this).mono fun x h _ => norm_pos_iff.2 (sub_ne_zero.2 h)
 rw [ene];refine le_trans (by rw [u.2];simp) (integral_mono_ae u.1 (eni h) ?_)
 --> ⊢ (fun x => -38.0515 * f x ^ 2 + ∑ i, -1 / 2 * ∑ i_1 ∈ range 6, ∑ i_2, dv (pp i_1 2) (fun r => -2 * pp i_1 1 r) ‖x i - Q i_1‖ ((x i - Q i_1).ofLp i_2 / ‖x i - Q i_1‖) (f x) ((fderiv ℝ f x) (ev i i_2)) / ‖x i - Q i_1‖) ≤ᵐ[volume] en f
 filter_upwards [ae_all_iff.2 fun i => ae_all_iff.2 (d i),ae_all_iff.2 fun i => ae_all_iff.2 fun B => aen i (Q B)] with x a b
 --> x : Y;  a : ∀ (i i_1 : I), i ≠ i_1 → 0 < ‖x i - x i_1‖;  b : ∀ (i : I) (i_1 : ℕ), 0 < ‖x i - Q i_1‖
 --> ⊢ -38.0515 * f x ^ 2 + ∑ i, -1 / 2 * ∑ i_1 ∈ range 6, ∑ i_2, dv (pp i_1 2) (fun r => -2 * pp i_1 1 r) ‖x i - Q i_1‖ ((x i - Q i_1).ofLp i_2 / ‖x i - Q i_1‖) (f x) ((fderiv ℝ f x) (ev i i_2)) / ‖x i - Q i_1‖ ≤ en f x
 have s := sum_le_sum (s:=univ) fun i _ => pt F (x i) (b i) (f x) fun k => fderiv ℝ f x (ev i k)
 --> s : ∑ i, (mu * f x ^ 2 + -1 / 2 * ∑ B ∈ range 6, ∑ k, dv (pp B 2) (fun r => -2 * pp B 1 r) ‖x i - Q B‖ ((x i - Q B).ofLp k / ‖x i - Q B‖) (f x) ((fderiv ℝ f x) (ev i k)) / ‖x i - Q B‖) ≤ ∑ i, ((∑ k, (fderiv ℝ f x) (ev i k) ^ 2) / 2 + (∑ B ∈ range 6, (U B ‖x i - Q B‖ - Z B * (1 / ‖x i - Q B‖))) * f x ^ 2)
 simp only [sum_add_distrib,←sum_mul,sum_sub_distrib,sum_const,card_univ,Fintype.card_fin,nsmul_eq_mul,Nat.cast_ofNat] at s
 --> s : 12 * mu * f x ^ 2 + ∑ x_1, -1 / 2 * ∑ x_2 ∈ range 6, ∑ x_3, dv (pp x_2 2) (fun r => -2 * pp x_2 1 r) ‖x x_1 - Q x_2‖ ((x x_1 - Q x_2).ofLp x_3 / ‖x x_1 - Q x_2‖) (f x) ((fderiv ℝ f x) (ev x_1 x_3)) / ‖x x_1 - Q x_2‖ ≤ ∑ x_1, (∑ k, (fderiv ℝ f x) (ev x_1 k) ^ 2) / 2 + (∑ x_1, ∑ x_2 ∈ range 6, U x_2 ‖x x_1 - Q x_2‖ - ∑ x_1, ∑ x_2 ∈ range 6, Z x_2 * (1 / ‖x x_1 - Q x_2‖)) * f x ^ 2
 have e : ∑ A∈range 6,Z A*∑ i,1/‖x i-Q A‖=∑ i,∑ A∈range 6,Z A*(1/‖x i-Q A‖) := by simp only [mul_sum];/-> ⊢ ∑ x_1 ∈ range 6, ∑ i, Z x_1 * (1 / ‖x i - Q x_1‖) = ∑ i, ∑ A ∈ range 6, Z A * (1 / ‖x i - Q A‖) -/ exact sum_comm
 rw [en,sum_div,V,e]
 --> ⊢ … ≤ ∑ i, (∑ k, (fderiv ℝ f x) (ev i k) ^ 2) / 2 + ((∑ i, ∑ j, 1 / ‖x i - x j‖) / 2 - ∑ i, ∑ A ∈ range 6, Z A * (1 / ‖x i - Q A‖) + nr) * f x ^ 2
 linarith [mul_le_mul_of_nonneg_right (ons F x a) (sq_nonneg (f x)),mul_le_mul_of_nonneg_right E (sq_nonneg (f x))]
end
theorem main : Facts → Claim (-38.0515) ∧ ¬Claim (-24.027058) := by
 intro F
 --> F : Facts
 obtain ⟨g,s,e⟩ := upper F
 --> g : (Fin 12 → Space) → ℝ;  s : Mo.IsState g;  e : Mo.energy g < -24.027058
 have b : ∀ y∈Mo.energy '' {f | Mo.IsState f},-38.0515 ≤ y := by rintro _ ⟨f,h,rfl⟩;/-> f : (Fin 12 → Space) → ℝ;  h : f ∈ {f | Mo.IsState f}  ⊢ -38.0515 ≤ Mo.energy f -/ exact lower F h
 exact ⟨le_csInf ⟨_,g,s,rfl⟩ b,not_le.2 ((csInf_le ⟨_,b⟩ ⟨g,s,rfl⟩).trans_lt e)⟩
```
